# NH⁵⁺: excitation energy: bounds proved in Lean

## Problem

I want rigorous lower and upper bounds on an excitation energy, in hartree, of NH⁵⁺ with its nuclei 1.4 bohr apart. It is the lowest energy among states with the symmetry ²Σ⁻ (total spin 1/2, orbital angular momentum 0 about the axis, odd under reflection in a plane that contains the axis), minus the lowest among states with the symmetry ²Σ⁺ (total spin 1/2, orbital angular momentum 0 about the axis, even under reflection in a plane that contains the axis). The Hamiltonian is the nonrelativistic Coulomb one, with fixed point nuclei, and the energy includes their repulsion. The Lean file below gives their positions in bohr.

## Result

The exact value is between -6.5486 and 42.5121.

## The claim in Lean 4

```lean
import Mathlib

open MeasureTheory

abbrev Space := EuclideanSpace ℝ (Fin 3)

/-- `N` quantum particles: their masses, their potential energy, and a condition on their wave function. -/
structure Particles (N : ℕ) where
  mass : Fin N → ℝ
  potential : (Fin N → Space) → ℝ
  Allowed : ((Fin N → Space) → ℝ) → Prop

def Particles.IsState {N : ℕ} (S : Particles N) (ψ : (Fin N → Space) → ℝ) : Prop :=
  ContDiff ℝ (⊤ : ℕ∞) ψ ∧ HasCompactSupport ψ ∧ S.Allowed ψ ∧ ∫ x, ψ x ^ 2 = 1

noncomputable def kinetic {N : ℕ} (mass : Fin N → ℝ) (ψ : (Fin N → Space) → ℝ)
    (x : Fin N → Space) : ℝ :=
  ∑ i, ∑ k, fderiv ℝ ψ x (Pi.single i (EuclideanSpace.single k 1)) ^ 2 / (2 * mass i)

noncomputable def Particles.energy {N : ℕ} (S : Particles N) (ψ : (Fin N → Space) → ℝ) : ℝ :=
  ∫ x, (kinetic S.mass ψ x + S.potential x * ψ x ^ 2)

noncomputable def Particles.groundEnergy {N : ℕ} (S : Particles N) : ℝ :=
  sInf (S.energy '' {ψ | S.IsState ψ})

/-- The Pauli principle for electrons, of which the first `up` have spin up and the rest spin down. -/
def Pauli {N : ℕ} (up : ℕ) (ψ : (Fin N → Space) → ℝ) : Prop :=
  ∀ i j : Fin N, i ≠ j → (i.val < up ↔ j.val < up) → ∀ x, ψ (x ∘ Equiv.swap i j) = -ψ x

/-- The Coulomb energy of electrons at `x`, among nuclei given as (charge, position). -/
noncomputable def coulomb {N : ℕ} (nuclei : List (ℝ × Space)) (x : Fin N → Space) : ℝ :=
  ∑ i, ((∑ j ∈ Finset.Iio i, 1 / ‖x i - x j‖) - (nuclei.map fun n => n.1 / ‖x i - n.2‖).sum)

/-- The Coulomb repulsion of the nuclei, with each pair counted once. -/
noncomputable def nuclearRepulsion : List (ℝ × Space) → ℝ
  | [] => 0
  | n :: rest => (rest.map fun m => n.1 * m.1 / ‖n.2 - m.2‖).sum + nuclearRepulsion rest

/-- `N` electrons, `up` of them with spin up, among fixed nuclei. -/
noncomputable def molecule (N up : ℕ) (nuclei : List (ℝ × Space)) : Particles N where
  mass _ := 1
  potential x := coulomb nuclei x + nuclearRepulsion nuclei
  Allowed := Pauli up

/-- The same particles, with a further condition on their wave function. -/
def Particles.restrict {N : ℕ} (S : Particles N) (P : ((Fin N → Space) → ℝ) → Prop) : Particles N :=
  { S with Allowed := fun ψ => S.Allowed ψ ∧ P ψ }

/-- The same particles, with `V` added to their potential energy. -/
def Particles.perturb {N : ℕ} (S : Particles N) (V : (Fin N → Space) → ℝ) : Particles N :=
  { S with potential := fun x => S.potential x + V x }

/-- The energy levels, by the min-max principle. They are counted from 0, with multiplicity. -/
noncomputable def Particles.level {N : ℕ} (S : Particles N) (k : ℕ) : ℝ :=
  sInf {E | ∃ ψ : Fin (k + 1) → (Fin N → Space) → ℝ, ∀ c : Fin (k + 1) → ℝ, ∑ a, c a ^ 2 = 1 →
    S.IsState (∑ a, c a • ψ a) ∧ S.energy (∑ a, c a • ψ a) ≤ E}

noncomputable def mean {N : ℕ} (f ψ : (Fin N → Space) → ℝ) : ℝ :=
  ∫ x, f x * ψ x ^ 2

/-- The value of `A` in the ground state, or its least value if there are several: the lower limit of
`A ψ` as the energy of `ψ` tends to the lowest. -/
noncomputable def Particles.groundValue {N : ℕ} (S : Particles N) (A : ((Fin N → Space) → ℝ) → ℝ) : ℝ :=
  sSup {a | ∃ ε > 0, ∀ ψ, S.IsState ψ → S.energy ψ ≤ S.groundEnergy + ε → a ≤ A ψ}

/-- Fock's condition that the spin can't be raised. With `Pauli up`, it makes the total spin exactly `up - N / 2`. -/
def PureSpin {N : ℕ} (up : ℕ) (ψ : (Fin N → Space) → ℝ) : Prop :=
  ∀ j : Fin N, up ≤ j.val → ∀ x, ψ x = ∑ i : Fin N with i.val < up, ψ (x ∘ Equiv.swap i j)

/-- Applying `g` to all the positions at once multiplies `ψ` by `s`. -/
def HasSign {N : ℕ} (g : Space → Space) (s : ℝ) (ψ : (Fin N → Space) → ℝ) : Prop :=
  ∀ x, ψ (g ∘ x) = s * ψ x

noncomputable def rotateAboutZ (θ : ℝ) (r : Space) : Space :=
  !₂[Real.cos θ * r 0 - Real.sin θ * r 1, Real.sin θ * r 0 + Real.cos θ * r 1, r 2]

/-- `ψ` combines only the total orbital angular momenta `m` and `-m` about the z axis. -/
def HasAxialMomentum {N : ℕ} (m : ℕ) (ψ : (Fin N → Space) → ℝ) : Prop :=
  ∀ θ x, ψ (rotateAboutZ θ ∘ x) + ψ (rotateAboutZ (-θ) ∘ x) = 2 * Real.cos (m * θ) * ψ x

noncomputable def nuclei : List (ℝ × Space) :=
  [(7, !₂[0, 0, -0.175]), (1, !₂[0, 0, 1.225])]

noncomputable def reference : Particles 3 :=
  (molecule 3 2 nuclei).restrict fun ψ =>
    PureSpin 2 ψ ∧
    HasAxialMomentum 0 ψ ∧
    HasSign (fun r => !₂[r 0, -r 1, r 2]) 1 ψ

noncomputable def states : Particles 3 :=
  (molecule 3 2 nuclei).restrict fun ψ =>
    PureSpin 2 ψ ∧
    HasAxialMomentum 0 ψ ∧
    HasSign (fun r => !₂[r 0, -r 1, r 2]) (-1) ψ

noncomputable def quantity : ℝ :=
  states.groundEnergy - reference.groundEnergy

def Claim (bound : ℝ) : Prop :=
  bound ≤ quantity
```

## Numerical facts

These assertions were checked in ball arithmetic. The proof assumes them, as the proposition `Facts` about exact real numbers, with their definitions in the namespace `Numerics`. A body of `...` stands for an array in the certificate.

```python
def ex(i: Nat) -> Real: ...
def co(i: Nat) -> Real: ...
def ww(i: Nat) -> Real: ...
def tt(i: Nat) -> Real: ...
def cb(s: Real) -> Real:
    return min(2, s*(1+1.4/(1.4-s))/2.8) if s < 1.30005 else 2
def loss(k: Real, m: Real, l: Real, h: Real, c: Real) -> Real:
    return 7*(k+2*m*h)/(1+k*l+m*l**2)**2+14*(k+m*h)/(1+k*l+m*l**2)+(7/(1+k*l+m*l**2))**2+2*(7/(1+k*l+m*l**2))*c+2*c*min(1,h/1.4)
def scr(b: Real, s: Real) -> Real:
    return max(b-b**2*s,-b)
def gr(i: Nat) -> Real:
    return real(i)/10000
def pot(r: Real) -> Real:
    return sum(ww(j)*exp(-tt(j)*r**2) for j in range(20))
def mom(n: Nat, a: Real) -> Real:
    return sqrt(pi/a) if n == 0 else (0 if n == 1 else (real(n)-1)/(2*a)*mom(n-2,a))
def al(d: Nat, q: Nat) -> Real:
    return 1 if d == 0 else real(q%2)
def be(d: Nat, q: Nat) -> Real:
    return 0 if d == 0 else -2*ex(q//2)
@table(32,32,2,2,21)
def one(p: Nat, q: Nat, d: Nat, e: Nat, j: Nat) -> Real:
    a = ex(p//2)+ex(q//2)+tt(j)
    return al(d,p)*al(e,q)*mom((p%2-d)+(q%2-e),a)+al(d,p)*be(e,q)*mom((p%2-d)+(q%2+1),a)+be(d,p)*al(e,q)*mom((p%2+1)+(q%2-e),a)+be(d,p)*be(e,q)*mom((p%2+1)+(q%2+1),a)
def ty(s: Nat, m: Nat, i: Nat) -> Nat:
    return (2 if i == m else 3) if s == 0 else (3 if (i+m)%3 == 2 else ((i+m)%3+m//3)%2)
def sg(s: Nat, m: Nat) -> Real:
    return (1 if m == 0 else (-1 if m == 1 else 0)) if s == 0 else (2 if m%3 == 0 else -1)*(1 if m < 3 else -1)
def ei(s: Nat, t: Nat, i: Nat) -> Nat:
    return 8*s+4*(ty(s,t//4//4//4,i)//3)+(t%4 if i == 0 else (t//4%4 if i == 1 else t//4//4%4))
@table(2,384,3,3)
def code(s: Nat, t: Nat, i: Nat, k: Nat) -> Nat:
    return 2*ei(s,t,i)+(1 if ty(s,t//4//4//4,i) == k else 0)
@table(2,384)
def cf(s: Nat, t: Nat) -> Real:
    return sg(s,t//4//4//4)*prod(co(ei(s,t,i)) for i in range(3))
def mat(s: Nat, p: Nat, q: Nat, e: Nat, j: Nat) -> Real:
    return sum(cf(s,t)*cf(s,u)*prod(one(code(s,t,i,k),code(s,u,i,k),1 if 3*i+k == p else 0,1 if 3*i+k == q else 0,j if i == e else 20) for i in range(3) for k in range(3)) for t in range(384) for u in range(384))
def up(s: Nat, a: Real) -> Real:
    return sum((1/2+1/(4*a) if i == j else -1/(8*a))*mat(s,3*i+k,3*j+k,0,20) for i in range(3) for j in range(3) for k in range(3))+(3*a/2+3*ww(20))*mat(s,9,9,0,20)-sum(ww(j)*mat(s,9,9,i,j) for i in range(3) for j in range(20))
assert all(0 < ex(code(s,t,i,k)//2) for s in range(2) for t in range(384) for i in range(3) for k in range(3))
assert all(0 <= tt(j) and 0 <= ww(j) for j in range(21))
assert tt(20) == 0
assert pot(10) <= ww(20)
assert all(pot(gr(i))-ww(20) <= 7/gr(i+1)+1/(gr(i+1)+1.4) for i in range(100000))
assert all(loss(0.3045,0.6249,gr(i),gr(i+1),cb(gr(i+1)))-4*scr(2.3674,gr(i+1)) <= 47.4550 for i in range(100000))
assert all(loss(0.0879,0.3219,gr(i),gr(i+1),cb(gr(i+1)))-4*scr(0,gr(i+1)) <= 51.8065 for i in range(100000))
assert 0 < mat(0,9,9,0,20) and 0 < mat(1,9,9,0,20)
assert show(up(0,3.786)/mat(0,9,9,0,20)) <= -44.3073
assert show(up(1,3.01)/mat(1,9,9,0,20)) <= -28.6715
```

The certificate's arrays, by value or by size: ex: 16; co: 16; ww: 21; tt: 21.

The calls to `show` printed:

```text
[-44.30731690220537396281158 +/- 3.47e-24]
[-28.67157610384572434796245 +/- 1.68e-24]
```

## Proof

Comments that start with `-->` or `/->` are Lean's own output: what is new in the first goal and its hypotheses before the next tactic, apart from very long entries. In them, … is a subterm that hasn't changed since that goal or hypothesis was last shown.

```lean
open MeasureTheory Filter Topology Numerics
noncomputable section
abbrev X (N : ℕ) := Fin N → Space
def ee (k : Fin 3) : Space := EuclideanSpace.single k 1
structure Fr (N : ℕ) where
  L : X N →L[ℝ] Space
  v : Fin 3 → X N
  h : ∀ k, L (v k) = ee k
structure Good {N} (f : X N → ℝ) : Prop where
  d : ContDiff ℝ 1 f
  s : HasCompactSupport f
def rs (e : ℝ) (c r : Space) : ℝ := √(‖r-c‖^2+e^2)
lemma rs_pos {e} (h : 0<e) (c r) : 0<rs e c r := by unfold rs; positivity
lemma nsq (r : Space) : ‖r‖^2=r 0^2+r 1^2+r 2^2 := by simp [EuclideanSpace.norm_sq_eq,Fin.sum_univ_three]
lemma rs_sq (e c r) : rs e c r^2=(r 0-c 0)^2+(r 1-c 1)^2+(r 2-c 2)^2+e^2 := by
  rw [rs,Real.sq_sqrt (by positivity),nsq]; /-> ⊢ (r - c).ofLp 0 ^ 2 + (r - c).ofLp 1 ^ 2 + (r - c).ofLp 2 ^ 2 + e ^ 2 = … -/ rfl
lemma rs_cd {e} (h : 0<e) (c) : ContDiff ℝ 1 (rs e c) :=
  (((contDiff_id.sub contDiff_const).norm_sq ℝ).add contDiff_const).sqrt fun x => by positivity
lemma co_d (r : Space) (k j) : HasDerivAt (fun t : ℝ => (r+t•ee k) j) (ee k j) 0 := by
  simpa using ((hasDerivAt_id (0:ℝ)).mul_const (ee k j)).const_add (r j)
lemma rs_d {e} (h : 0<e) (c r k) : HasDerivAt (fun t : ℝ => rs e c (r+t•ee k)) ((r k-c k)/rs e c r) 0 := by
  have a := fun j => ((co_d r k j).sub_const (c j)).fun_pow 2
  have := ((((a 0).fun_add (a 1)).fun_add (a 2)).add_const (e^2)).sqrt (by positivity)
  simp only [rs,nsq,PiLp.sub_apply]
  refine this.congr_deriv ?_
  fin_cases k <;> simp [ee] <;> field_simp
section
variable {N : ℕ} {f : X N → ℝ} (F : Fr N)
def JJ (f : X N → ℝ) (v w : X N) := ∫ x, fderiv ℝ f x v*fderiv ℝ f x w
def KK (f : X N → ℝ) := ∑ k, JJ f (F.v k) (F.v k)
def II (f : X N → ℝ) (W : Space → ℝ) := ∫ x, W (F.L x)*f x^2
def VV (f : X N → ℝ) (c : Space) := II F f fun r => ‖r-c‖⁻¹
lemma Good.dc (g : Good f) (v) : Continuous fun x => fderiv ℝ f x v :=
  (g.d.continuous_fderiv one_ne_zero).clm_apply continuous_const
lemma Good.i1 (g : Good f) {W : X N → ℝ} (h : Continuous W) : Integrable fun x => W x*f x :=
  (h.mul g.d.continuous).integrable_of_hasCompactSupport g.s.mul_left
lemma Good.i (g : Good f) {W : X N → ℝ} (h : Continuous W) : Integrable fun x => W x*f x^2 := by
  simpa [sq,mul_assoc] using g.i1 (h.mul g.d.continuous)
lemma Good.j (g : Good f) (v w) : Integrable fun x => fderiv ℝ f x v*fderiv ℝ f x w :=
  ((g.dc v).mul (g.dc w)).integrable_of_hasCompactSupport (g.s.fderiv_apply ℝ w).mul_left
lemma Good.di (g : Good f) (v) : Integrable fun x => fderiv ℝ f x v :=
  (g.dc v).integrable_of_hasCompactSupport (g.s.fderiv_apply ℝ v)
lemma Good.z (g : Good f) (v) : ∫ x, fderiv ℝ f x v = 0 := by
  simpa using integral_mul_fderiv_eq_neg_fderiv_mul_of_integrable (μ:=volume) (f:=fun _ => (1:ℝ)) (g:=f) (v:=v) (by simp) (by simpa using g.di v) (g.i1 continuous_const) (by intros; fun_prop) (fun x _ => g.d.differentiable one_ne_zero x)
lemma ld (h : ContDiff ℝ 1 f) (x v) : HasDerivAt (fun t : ℝ => f (x+t•v)) (fderiv ℝ f x v) 0 :=
  (h.differentiable one_ne_zero x).hasFDerivAt.hasLineDerivAt v
lemma barta (g : Good f) (A B : Fin 3 → Space → ℝ) (W : Space → ℝ) (hA : ∀ k, ContDiff ℝ 1 (A k))
    (hB : ∀ k r, HasDerivAt (fun t : ℝ => A k (r+t•ee k)) (B k r) 0) (hW : Continuous W)
    (h : ∀ r, W r ≤ ∑ k, (B k r-A k r^2)) : II F f W ≤ KK F f := by
  let u k x := A k (F.L x)*f x*f x
  have G k : Good (u k) := ⟨(((hA k).comp F.L.contDiff).mul g.d).mul g.d,g.s.mul_left⟩
  have i k := (g.j (F.v k) (F.v k)).fun_add ((G k).di (F.v k))
  --> i : ∀ (k : Fin 3), Integrable (fun i => (fderiv ℝ f i) (F.v k) * (fderiv ℝ f i) (F.v k) + (fderiv ℝ (u k) i) (F.v k)) volume
  refine (integral_mono (g.i (hW.comp F.L.continuous)) (integrable_finset_sum Finset.univ fun k _ => i k) fun x => ?_).trans ?_
  --> x : X N
  --> ⊢ (W ∘ ⇑F.L) x * f x ^ 2 ≤ ∑ i, ((fderiv ℝ f x) (F.v i) * (fderiv ℝ f x) (F.v i) + (fderiv ℝ (u i) x) (F.v i))
  · refine (mul_le_mul_of_nonneg_right (h _) (sq_nonneg _)).trans ?_
    --> ⊢ (∑ k, (B k (F.L x) - A k (F.L x) ^ 2)) * f x ^ 2 ≤ …
    rw [Finset.sum_mul]; refine Finset.sum_le_sum fun k _ => ?_
    --> k : Fin 3;  x✝ : k ∈ Finset.univ
    --> ⊢ (B k (F.L x) - A k (F.L x) ^ 2) * f x ^ 2 ≤ (fderiv ℝ f x) (F.v k) * (fderiv ℝ f x) (F.v k) + (fderiv ℝ (u k) x) (F.v k)
    have a := ld (G k).d x (F.v k)
    --> a : HasDerivAt (fun t => u k (x + t • F.v k)) ((fderiv ℝ (u k) x) (F.v k)) 0
    have b := ((hB k (F.L x)).fun_mul (ld g.d x (F.v k))).fun_mul (ld g.d x (F.v k))
    --> b : HasDerivAt (fun i => A k (F.L x + i • ee k) * f (x + i • F.v k) * f (x + i • F.v k)) ((B k (F.L x) * f (x + 0 • F.v k) + A k (F.L x + 0 • ee k) * (fderiv ℝ f x) (F.v k)) * f (x + 0 • F.v k) + A k (F.L x + 0 • ee k) * f (x + 0 • F.v k) * (fderiv ℝ f x) (F.v k)) 0
    rw [a.unique (by simpa only [u,map_add,map_smul,F.h] using b)]
    --> ⊢ … ≤ … + ((B k (F.L x) * f (x + 0 • F.v k) + A k (F.L x + 0 • ee k) * (fderiv ℝ f x) (F.v k)) * f (x + 0 • F.v k) + A k (F.L x + 0 • ee k) * f (x + 0 • F.v k) * (fderiv ℝ f x) (F.v k))
    simp only [zero_smul,add_zero]
    --> ⊢ … ≤ … + ((B k (F.L x) * f x + A k (F.L x) * (fderiv ℝ f x) (F.v k)) * f x + A k (F.L x) * f x * (fderiv ℝ f x) (F.v k))
    nlinarith [sq_nonneg (fderiv ℝ f x (F.v k)+A k (F.L x)*f x)]
  --> ⊢ ∫ (x : X N), ∑ i, ((fderiv ℝ f x) (F.v i) * (fderiv ℝ f x) (F.v i) + (fderiv ℝ (u i) x) (F.v i)) ≤ KK F f
  · rw [integral_finset_sum _ fun k _ => i k]
    --> ⊢ ∑ i, ∫ (a : X N), (fderiv ℝ f a) (F.v i) * (fderiv ℝ f a) (F.v i) + (fderiv ℝ (u i) a) (F.v i) ≤ KK F f
    refine Finset.sum_le_sum fun k _ => ?_
    --> k : Fin 3;  x✝ : k ∈ Finset.univ
    --> ⊢ ∫ (a : X N), (fderiv ℝ f a) (F.v k) * (fderiv ℝ f a) (F.v k) + (fderiv ℝ (u k) a) (F.v k) ≤ JJ f (F.v k) (F.v k)
    rw [integral_add (g.j _ _) ((G k).di _),(G k).z,add_zero]; /-> ⊢ ∫ (a : X N), (fderiv ℝ f a) (F.v k) * (fderiv ℝ f a) (F.v k) ≤ JJ f (F.v k) (F.v k) -/ rfl
lemma Fr.ae (c) : ∀ᵐ x : X N, F.L x ≠ c := by
  let S : AffineSubspace ℝ (X N) := (affineSpan ℝ {c}).comap F.L.toLinearMap.toAffineMap
  have m x : x∈S ↔ F.L x=c := by simp [S]
  have := Measure.addHaar_affineSubspace volume S (fun h => by
    --> h : S = ⊤  ⊢ False
    have a := (m 0).1 (by simp [h]); have b := (m (F.v 0)).1 (by simp [h])
    --> a : F.L 0 = c;  b : F.L (F.v 0) = c
    rw [←a,F.h] at b; /-> b : ee 0 = F.L 0 -/ simp [ee] at b)
  --> this : volume ↑S = 0
  exact (measure_eq_zero_iff_ae_notMem.1 this).mono fun x h => mt (m x).2 h
lemma un_d {e} (h : 0<e) (c r k) : HasDerivAt (fun t : ℝ => ((r+t•ee k) k-c k)/rs e c (r+t•ee k)) ((1-((r k-c k)/rs e c r)^2)*(rs e c r)⁻¹) 0 := by
  refine (((co_d r k k).sub_const (c k)).fun_div (rs_d h c r k) (rs_pos h _ _).ne').congr_deriv ?_
  --> ⊢ ((ee k).ofLp k * rs e c (r + 0 • ee k) - ((r + 0 • ee k).ofLp k - c.ofLp k) * ((r.ofLp k - c.ofLp k) / rs e c r)) / rs e c (r + 0 • ee k) ^ 2 = … * (rs e c r)⁻¹
  have := rs_pos h c r
  --> this : 0 < rs e c r
  simp [ee]; /-> ⊢ (rs e c r - (r.ofLp k - c.ofLp k) * ((r.ofLp k - c.ofLp k) / rs e c r)) / rs e c r ^ 2 = … -/ field_simp
lemma un_cd {e} (h : 0<e) (c : Space) (k) : ContDiff ℝ 1 fun r : Space => (r k-c k)/rs e c r :=
  ContDiff.div (by fun_prop) (rs_cd h c) fun _ => (rs_pos h _ _).ne'
lemma un_le {e} (h : 0<e) (c r : Space) : ∑ k, ((r k-c k)/rs e c r)^2 ≤ 1 := by
  simp only [div_pow,←Finset.sum_div]
  --> ⊢ (∑ i, (r.ofLp i - c.ofLp i) ^ 2) / rs e c r ^ 2 ≤ 1
  rw [div_le_one (pow_pos (rs_pos h c r) 2),rs_sq,Fin.sum_univ_three]; /-> ⊢ (r.ofLp 0 - c.ofLp 0) ^ 2 + (r.ofLp 1 - c.ofLp 1) ^ 2 + (r.ofLp 2 - c.ofLp 2) ^ 2 ≤ (r.ofLp 0 - c.ofLp 0) ^ 2 + (r.ofLp 1 - c.ofLp 1) ^ 2 + (r.ofLp 2 - c.ofLp 2) ^ 2 + e ^ 2 -/ nlinarith
lemma ri_c {e} (h : 0<e) (c) : Continuous fun r => (rs e c r)⁻¹ := (rs_cd h c).continuous.inv₀ fun _ => (rs_pos h _ _).ne'
lemma II_add (g : Good f) (a : ℝ) {U W : Space → ℝ} (u : Continuous U) (w : Continuous W) : II F f (fun r => a*U r+W r)=a*II F f U+II F f W := by
  simp only [II,add_mul,mul_assoc]
  --> ⊢ ∫ (x : X N), a * (U (F.L x) * f x ^ 2) + W (F.L x) * f x ^ 2 = (a * ∫ (x : X N), U (F.L x) * f x ^ 2) + ∫ (x : X N), W (F.L x) * f x ^ 2
  rw [integral_add ((g.i (by fun_prop)).const_mul a) (g.i (by fun_prop)),integral_const_mul]
lemma II_c (a : ℝ) : II F f (fun _ => a)=a*∫ x, f x^2 := integral_const_mul _ _
lemma hyd0 (g : Good f) (c) {a e : ℝ} (ha : 0≤a) (h : 0<e) : 2*a*II F f (fun r => (rs e c r)⁻¹)+(-a^2)*(∫ x, f x^2) ≤ KK F f := by
  rw [←II_c F,←II_add F g _ (ri_c h c) continuous_const]
  --> ⊢ (II F f fun r => 2 * a * (rs e c r)⁻¹ + -a ^ 2) ≤ KK F f
  refine barta F g (fun k r => a*((r k-c k)/rs e c r)) _ _ (fun k => contDiff_const.mul (un_cd h c k)) (fun k r => (un_d h c r k).const_mul a) (((ri_c h c).const_mul _).add continuous_const) fun r => ?_
  --> r : Space
  --> ⊢ 2 * a * (rs e c r)⁻¹ + -a ^ 2 ≤ ∑ k, (a * ((1 - ((r.ofLp k - c.ofLp k) / rs e c r) ^ 2) * (rs e c r)⁻¹) - (a * ((r.ofLp k - c.ofLp k) / rs e c r)) ^ 2)
  have p := rs_pos h c r
  --> p : 0 < rs e c r
  have := mul_le_mul_of_nonneg_left (un_le h c r) (show 0≤a*(rs e c r)⁻¹+a^2 by positivity)
  --> this : (a * (rs e c r)⁻¹ + a ^ 2) * ∑ k, ((r.ofLp k - c.ofLp k) / rs e c r) ^ 2 ≤ (a * (rs e c r)⁻¹ + a ^ 2) * 1
  simp only [Fin.sum_univ_three] at *; linarith
lemma rs_t (c r) : Tendsto (fun e => rs e c r) (𝓝[>] 0) (𝓝 ‖r-c‖) :=
  (Continuous.tendsto' (by unfold rs; fun_prop) 0 _ (by simp [rs])).mono_left nhdsWithin_le_nhds
lemma evp {P : ℝ → Prop} (h : ∀ e, 0<e → P e) : ∀ᶠ e in 𝓝[>] 0, P e := eventually_nhdsWithin_of_forall h
lemma ri_t (c) : ∀ᵐ x : X N, Tendsto (fun e => (rs e c (F.L x))⁻¹*f x^2) (𝓝[>] 0) (𝓝 (‖F.L x-c‖⁻¹*f x^2)) :=
  (F.ae c).mono fun x h => ((rs_t c _).inv₀ (by simpa [sub_eq_zero] using h)).mul_const _
lemma Good.v (g : Good f) (c) : Integrable fun x => ‖F.L x-c‖⁻¹*f x^2 := by
  have := g.d.continuous
  --> this : Continuous f
  have i {e} (h : 0<e) : Integrable fun x => (rs e c (F.L x))⁻¹*f x^2 := g.i ((ri_c h c).comp F.L.continuous)
  refine ⟨Measurable.aestronglyMeasurable (by fun_prop),?_⟩
  --> ⊢ HasFiniteIntegral (fun x => ‖F.L x - c‖⁻¹ * f x ^ 2) volume
  rw [hasFiniteIntegral_iff_ofReal (.of_forall fun x => by positivity)]
  --> ⊢ ∫⁻ (a : X N), ENNReal.ofReal (‖F.L a - c‖⁻¹ * f a ^ 2) < ⊤
  rw [←lintegral_congr_ae ((ri_t (f:=f) F c).mono fun x h => (ENNReal.tendsto_ofReal h).liminf_eq)]
  --> ⊢ ∫⁻ (a : X N), liminf (fun a_1 => ENNReal.ofReal ((rs a_1 c (F.L a))⁻¹ * f a ^ 2)) (𝓝[>] 0) < ⊤
  refine (lintegral_liminf_le (fun e => by unfold rs; fun_prop)).trans_lt (lt_of_le_of_lt ?_ (ENNReal.ofReal_lt_top (r:=(KK F f+∫ x, f x^2)/2)))
  --> ⊢ liminf (fun i => ∫⁻ (a : X N), ENNReal.ofReal ((rs i c (F.L a))⁻¹ * f a ^ 2)) (𝓝[>] 0) ≤ ENNReal.ofReal ((KK F f + ∫ (x : X N), f x ^ 2) / 2)
  refine liminf_le_of_frequently_le' (evp fun e h => ?_).frequently
  --> e : ℝ;  h : 0 < e  ⊢ ∫⁻ (a : X N), ENNReal.ofReal ((rs e c (F.L a))⁻¹ * f a ^ 2) ≤ …
  rw [←ofReal_integral_eq_lintegral_ofReal (i h) (.of_forall fun x => by unfold rs; /-> x : X N  ⊢ 0 x ≤ (fun x => (√(‖F.L x - c‖ ^ 2 + e ^ 2))⁻¹ * f x ^ 2) x -/ positivity)]
  --> ⊢ ENNReal.ofReal (∫ (x : X N), (rs e c (F.L x))⁻¹ * f x ^ 2) ≤ …
  apply ENNReal.ofReal_le_ofReal
  --> ⊢ ∫ (x : X N), (rs e c (F.L x))⁻¹ * f x ^ 2 ≤ (KK F f + ∫ (x : X N), f x ^ 2) / 2
  have := hyd0 F g c zero_le_one h
  --> this : (2 * 1 * II F f fun r => (rs e c r)⁻¹) + -1 ^ 2 * ∫ (x : X N), f x ^ 2 ≤ KK F f
  unfold II at this; /-> this : (2 * 1 * ∫ (x : X N), (fun r => (rs e c r)⁻¹) (F.L x) * f x ^ 2) + -1 ^ 2 * ∫ (x : X N), f x ^ 2 ≤ KK F f -/ linarith
lemma V_t (g : Good f) (c) : Tendsto (fun e => II F f fun r => (rs e c r)⁻¹) (𝓝[>] 0) (𝓝 (VV F f c)) := by
  refine tendsto_integral_filter_of_dominated_convergence _ (evp fun e h => (g.i ((ri_c h c).comp F.L.continuous)).1) (evp fun e h => (F.ae c).mono fun x hx => ?_) (g.v F c) (ri_t F c)
  --> e : ℝ;  h : 0 < e;  x : X N;  hx : F.L x ≠ c
  --> ⊢ ‖(fun r => (rs e c r)⁻¹) (F.L x) * f x ^ 2‖ ≤ ‖F.L x - c‖⁻¹ * f x ^ 2
  have := rs_pos h c (F.L x)
  --> this : 0 < rs e c (F.L x)
  have : 0<‖F.L x-c‖ := by simpa [sub_eq_zero] using hx
  rw [Real.norm_of_nonneg (by positivity)]; beta_reduce; gcongr
  --> ⊢ ‖F.L x - c‖ ≤ rs e c (F.L x)
  exact Real.le_sqrt_of_sq_le (by nlinarith)
lemma hyd (g : Good f) (c) {a : ℝ} (ha : 0≤a) : 2*a*VV F f c+(-a^2)*(∫ x, f x^2) ≤ KK F f :=
  le_of_tendsto (((V_t F g c).const_mul _).add_const _) (evp fun _ h => hyd0 F g c ha h)
def er (e y : ℝ) := -(e^2/(y^2+e^2)^2+8*e/(y^2+e^2))
lemma hodd (g : Good f) (c : Space) (c0 : c 0=0) (c1 : c 1=0) (p q M : ℝ) (n : p^2+q^2=1) (M0 : 0≤M)
    (hM : ∀ x, f x^2≤M*(p*F.L x 0+q*F.L x 1)^2) : 16*VV F f c-16*(∫ x, f x^2) ≤ KK F f := by
  let y (r : Space) := p*r 0+q*r 1
  have ec {e} (h : 0<e) : Continuous fun r => er e (y r) := by
    unfold er y; /-> ⊢ Continuous fun r => -(e ^ 2 / ((p * r.ofLp 0 + q * r.ofLp 1) ^ 2 + e ^ 2) ^ 2 + 8 * e / ((p * r.ofLp 0 + q * r.ofLp 1) ^ 2 + e ^ 2)) -/ fun_prop (disch := intros; positivity)
  have T : Tendsto (fun e => II F f fun r => er e (y r)) (𝓝[>] 0) (𝓝 (∫ _ : X N, (0:ℝ))) := by
    refine tendsto_integral_filter_of_dominated_convergence ((tsupport f).indicator fun _ => M*9) (evp fun e h => (g.i ((ec h).comp F.L.continuous)).1) ?_ ((integrable_indicator_iff (isClosed_tsupport f).measurableSet).2 (continuous_const.continuousOn.integrableOn_compact g.s)) (.of_forall fun x => ?_)
    --> ⊢ ∀ᶠ (n : ℝ) in 𝓝[>] 0, ∀ᵐ (a : X N), ‖(fun r => er n (y r)) (F.L a) * f a ^ 2‖ ≤ (tsupport f).indicator (fun x => M * 9) a
    · filter_upwards [Ioo_mem_nhdsGT zero_lt_one] with e ⟨h,h1⟩
      --> e : ℝ;  h : 0 < e;  h1 : e < 1
      --> ⊢ ∀ᵐ (a : X N), ‖er e (y (F.L a)) * f a ^ 2‖ ≤ (tsupport f).indicator (fun x => M * 9) a
      refine .of_forall fun x => ?_
      --> x : X N  ⊢ ‖er e (y (F.L x)) * f x ^ 2‖ ≤ (tsupport f).indicator (fun x => M * 9) x
      by_cases m : x∈tsupport f
      --> m : x ∈ tsupport f
      · have b : f x^2≤M*y (F.L x)^2 := hM x
        simp only [Set.indicator_of_mem m,er,neg_mul,norm_neg]
        --> ⊢ ‖(e ^ 2 / (y (F.L x) ^ 2 + e ^ 2) ^ 2 + 8 * e / (y (F.L x) ^ 2 + e ^ 2)) * f x ^ 2‖ ≤ M * 9
        generalize y (F.L x)=z at *
        --> z : ℝ;  b : f x ^ 2 ≤ M * z ^ 2
        --> ⊢ ‖(e ^ 2 / (z ^ 2 + e ^ 2) ^ 2 + 8 * e / (z ^ 2 + e ^ 2)) * f x ^ 2‖ ≤ M * 9
        rw [Real.norm_of_nonneg (by positivity)]; grw [b]
        --> ⊢ (e ^ 2 / (z ^ 2 + e ^ 2) ^ 2 + 8 * e / (z ^ 2 + e ^ 2)) * (M * z ^ 2) ≤ M * 9
        rw [mul_left_comm]; gcongr
        --> ⊢ (e ^ 2 / (z ^ 2 + e ^ 2) ^ 2 + 8 * e / (z ^ 2 + e ^ 2)) * z ^ 2 ≤ 9
        field_simp
        --> ⊢ e * z ^ 2 * (e + (z ^ 2 + e ^ 2) * 8) ≤ (z ^ 2 + e ^ 2) ^ 2 * 9
        nlinarith [mul_nonneg (sub_nonneg.2 h1.le) (show 0≤z^2*(z^2+e^2) by positivity),sq_nonneg (z*e),sq_nonneg (z^2),sq_nonneg (e^2)]
      --> m : x ∉ tsupport f
      · simp [m,image_eq_zero_of_notMem_tsupport m]
    --> x : X N  ⊢ Tendsto (fun n => (fun r => er n (y r)) (F.L x) * f x ^ 2) (𝓝[>] 0) (𝓝 0)
    · have b : f x^2≤M*y (F.L x)^2 := hM x
      by_cases z : y (F.L x)=0
      --> z : y (F.L x) = 0
      · have : f x=0 := by simpa [z] using b
        simp [this]
      --> z : ¬y (F.L x) = 0
      · have : ContinuousAt (fun e => er e (y (F.L x))*f x^2) 0 := by unfold er; /-> ⊢ ContinuousAt (fun e => -(e ^ 2 / (y (F.L x) ^ 2 + e ^ 2) ^ 2 + 8 * e / (y (F.L x) ^ 2 + e ^ 2)) * f x ^ 2) 0 -/ fun_prop (disch := simpa using z)
        simpa [er] using this.tendsto.mono_left (nhdsWithin_le_nhds (s:=Set.Ioi 0))
  --> T : Tendsto (fun e => II F f fun r => er e (y r)) (𝓝[>] 0) (𝓝 (∫ (x : X N), 0))
  have := le_of_tendsto (b:=KK F f) (((V_t F g c).const_mul 16).add ((T.const_mul 1).add_const (II F f fun _ => -16))) (evp fun e h => by
    --> e : ℝ;  h : 0 < e
    --> ⊢ (16 * II F f fun r => (rs e c r)⁻¹) + ((1 * II F f fun r => er e (y r)) + II F f fun x => -16) ≤ KK F f
    have C : Continuous fun r => 1*er e (y r)+ -16 := ((ec h).const_mul 1).add continuous_const
    rw [←II_add F g _ (ec h) continuous_const,←II_add F g _ (ri_c h c) C]
    --> ⊢ (II F f fun r => 16 * (rs e c r)⁻¹ + (1 * er e (y r) + -16)) ≤ KK F f
    have yd k r : HasDerivAt (fun t : ℝ => y (r+t•ee k)) (y (ee k)) 0 := ((co_d r k 0).const_mul p).add ((co_d r k 1).const_mul q)
    refine barta F g (fun k r => 4*((r k-c k)/rs e c r)-y (ee k)*(y r/(y r^2+e^2))) _ _ (fun k => (contDiff_const.mul (un_cd h c k)).sub (by unfold y; fun_prop (disch := intros; positivity))) (fun k r => ((un_d h c r k).const_mul 4).fun_sub (((yd k r).fun_div (((yd k r).fun_pow 2).add_const (e^2)) (by positivity)).const_mul _)) (((ri_c h c).const_mul _).add C) fun r => ?_
    --> r : Space
    --> ⊢ … ≤ ∑ k, (4 * ((1 - ((r.ofLp k - c.ofLp k) / rs e c r) ^ 2) * (rs e c r)⁻¹) - y (ee k) * ((y (ee k) * (y (r + 0 • ee k) ^ 2 + e ^ 2) - y (r + 0 • ee k) * (↑2 * y (r + 0 • ee k) ^ (2 - 1) * y (ee k))) / (y (r + 0 • ee k) ^ 2 + e ^ 2) ^ 2) - (4 * ((r.ofLp k - c.ofLp k) / rs e c r) - y (ee k) * (y r / (y r ^ 2 + e ^ 2))) ^ 2)
    have P := rs_pos h c r
    --> P : 0 < rs e c r
    have a := mul_le_mul_of_nonneg_left (un_le h c r) (show 0≤4*(rs e c r)⁻¹+16 by positivity)
    --> a : (4 * (rs e c r)⁻¹ + 16) * ∑ k, ((r.ofLp k - c.ofLp k) / rs e c r) ^ 2 ≤ (4 * (rs e c r)⁻¹ + 16) * 1
    have l : e≤rs e c r := Real.le_sqrt_of_sq_le (by nlinarith [sq_nonneg ‖r-c‖])
    have b : (rs e c r)⁻¹ ≤ y r*(y r/(y r^2+e^2))/rs e c r+e/(y r^2+e^2) := by field_simp; /-> ⊢ y r ^ 2 + e ^ 2 ≤ y r ^ 2 + rs e c r * e -/ nlinarith
    have d : (p^2+q^2)*((e^2-y r^2)/(y r^2+e^2)^2+(y r/(y r^2+e^2))^2)=e^2/(y r^2+e^2)^2 := by rw [n]; field_simp; /-> ⊢ e ^ 2 - y r ^ 2 + y r ^ 2 = e ^ 2 -/ ring
    have y0 : y (ee 0)=p ∧ y (ee 1)=q ∧ y (ee 2)=0 := by simp [y,ee]
    have yy : y r=p*r 0+q*r 1 := rfl
    simp only [Fin.sum_univ_three,zero_smul,add_zero,y0,c0,c1,sub_zero,er] at a ⊢
    --> a : (4 * (rs e c r)⁻¹ + 16) * ((r.ofLp 0 / rs e c r) ^ 2 + (r.ofLp 1 / rs e c r) ^ 2 + ((r.ofLp 2 - c.ofLp 2) / rs e c r) ^ 2) ≤ (4 * (rs e c r)⁻¹ + 16) * 1
    --> ⊢ (long)
    norm_num only
    linear_combination a+8*b+d+8*(y r/(y r^2+e^2))/rs e c r*yy)
  --> this : 16 * VV F f c + ((1 * ∫ (x : X N), 0) + II F f fun x => -16) ≤ KK F f
  simp only [II_c,integral_zero] at this; /-> this : 16 * VV F f c + (1 * 0 + -16 * ∫ (x : X N), f x ^ 2) ≤ KK F f -/ linarith
end
def cN : Space := !₂[0,0,-0.175]
def cB : Space := !₂[0,0,1.225]
lemma grid {s : ℝ} (h : 0≤ s) (l : s<10) : ∃ i<100000, 0≤ gr i ∧ gr i≤ s ∧ s≤ gr (i+1) := by
  have a := Nat.floor_le (show 0≤ s*10000 by positivity)
  --> a : ↑⌊s * 10000⌋₊ ≤ s * 10000
  have b := Nat.lt_floor_add_one (s*10000)
  --> b : s * 10000 < ↑⌊s * 10000⌋₊ + 1
  refine ⟨⌊s*10000⌋₊,(Nat.floor_lt (by positivity)).2 (by push_cast; linarith),?_,?_,?_⟩ <;> unfold gr
  --> ⊢ 0 ≤ ↑⌊s * 10000⌋₊ / 10000
  · positivity
  --> ⊢ ↑⌊s * 10000⌋₊ / 10000 ≤ s
  · linarith
  --> ⊢ s ≤ ↑(⌊s * 10000⌋₊ + 1) / 10000
  · push_cast; /-> ⊢ s ≤ (↑⌊s * 10000⌋₊ + 1) / 10000 -/ linarith
def Chk (k m b E : ℝ) := 0≤ k ∧ 0.3≤ m ∧ 0≤ b ∧ 30+4*b≤ E ∧ ∀ i<100000, loss k m (gr i) (gr (i+1)) (cb (gr (i+1)))-4*scr b (gr (i+1))≤ E
lemma chk {k m b E s c} (H : Chk k m b E) (hs : 0<s) (c0 : 0≤ c) (c2 : c≤ 2) (c3 : s<1.4 → c≤ s*(1+1.4/(1.4-s))/2.8) : loss k m s s c-4*scr b s≤ E := by
  obtain ⟨hk,hm,hb,hE,H⟩ := H
  --> hk : 0 ≤ k;  hm : 0.3 ≤ m;  hb : 0 ≤ b;  hE : 30 + 4 * b ≤ E
  --> H : ∀ i < 100000, loss k m (gr i) (gr (i + 1)) (cb (gr (i + 1))) - 4 * scr b (gr (i + 1)) ≤ E
  have m0 : 0≤ m := by linarith
  rcases lt_or_ge s 10 with l|l
  --> l : s < 10
  · obtain ⟨i,hi,a,a1,a2⟩ := grid hs.le l
    --> i : ℕ;  hi : i < 100000;  a : 0 ≤ gr i;  a1 : gr i ≤ s;  a2 : s ≤ gr (i + 1)
    refine le_trans ?_ (H i hi)
    --> ⊢ loss k m s s c - 4 * scr b s ≤ loss k m (gr i) (gr (i + 1)) (cb (gr (i + 1))) - 4 * scr b (gr (i + 1))
    generalize gr (i+1)=h at *
    --> h : ℝ;  a2 : s ≤ h  ⊢ loss k m s s c - 4 * scr b s ≤ loss k m (gr i) h (cb h) - 4 * scr b h
    have h0 : 0<h := by linarith
    have : c≤ cb h := by
      unfold cb; split_ifs with z
      --> z : h < 1.30005  ⊢ c ≤ min 2 (h * (1 + 1.4 / (1.4 - h)) / 2.8)
      · have : 0<1.4-h := by linarith
        have : 0<1.4-s := by linarith
        refine le_min c2 ((c3 (by linarith)).trans ?_); /-> ⊢ s * (1 + 1.4 / (1.4 - s)) / 2.8 ≤ h * (1 + 1.4 / (1.4 - h)) / 2.8 -/ gcongr
      --> z : ¬h < 1.30005  ⊢ c ≤ 2
      · exact c2
    have := c0.trans this
    --> this : 0 ≤ cb h
    unfold loss scr; gcongr
  --> l : 10 ≤ s
  · have d : 30≤ m*s^2 := by nlinarith [mul_le_mul hm (show (100:ℝ)≤ s^2 by nlinarith) (by norm_num) m0]
    have d1 : 30≤ 1+k*s+m*s^2 := by nlinarith
    have d2 : 5*(k+2*m*s)≤ 1+k*s+m*s^2 := by nlinarith [mul_nonneg m0 hs.le]
    unfold loss; generalize 1+k*s+m*s^2=D at *
    --> D : ℝ;  d1 : 30 ≤ D;  d2 : 5 * (k + 2 * m * s) ≤ D
    --> ⊢ 7 * (k + 2 * m * s) / D ^ 2 + 14 * (k + m * s) / D + (7 / D) ^ 2 + 2 * (7 / D) * c + 2 * c * min 1 (s / 1.4) - 4 * scr b s ≤ E
    have D0 : 0<D := by linarith
    have a : 7*(k+2*m*s)/D^2≤ 1 := by rw [div_le_one (by positivity)]; /-> ⊢ 7 * (k + 2 * m * s) ≤ D ^ 2 -/ nlinarith
    have a1 : 14*(k+m*s)/D≤ 3 := by rw [div_le_iff₀ D0]; /-> ⊢ 14 * (k + m * s) ≤ 3 * D -/ nlinarith [mul_nonneg m0 hs.le]
    have a2 : 7/D≤ 1 := by rw [div_le_one D0]; /-> ⊢ 7 ≤ D -/ linarith
    have a3 : -b≤ scr b s := le_max_right _ _
    grw [a,a1,a2,min_le_left]; /-> ⊢ 1 + 3 + 1 ^ 2 + 2 * 1 * c + 2 * c * 1 - 4 * scr b s ≤ E -/ linarith
lemma geom {s t z w : ℝ} (hs : 0<s) (ht : 0<t) (hw : 0≤ w) (a : s^2=w+z^2) (b : t^2=w+(z-1.4)^2) :
    ∃ c, 0≤ c ∧ c≤ 2 ∧ (s<1.4 → c≤ s*(1+1.4/(1.4-s))/2.8) ∧ ((w+z*(z-1.4))/t+z)/s=c ∧ 2+2*(z-1.4)/t≤ 2*c*min 1 (s/1.4) := by
  have z1 := abs_le_of_sq_le_sq' (show z^2≤ s^2 by linarith) hs.le
  --> z1 : -s ≤ z ∧ z ≤ s
  have z2 := abs_le_of_sq_le_sq' (show (z-1.4)^2≤ t^2 by linarith) ht.le
  --> z2 : -t ≤ z - 1.4 ∧ z - 1.4 ≤ t
  have tr := abs_le_of_sq_le_sq' (show (s-1.4)^2≤ t^2 by linarith) ht.le
  --> tr : -t ≤ s - 1.4 ∧ s - 1.4 ≤ t
  have q : 0≤ s^2-(t-1.4)^2 := by linarith
  have Z : z=(s^2+1.96-t^2)/2.8 := by rw [eq_div_iff (by norm_num)]; /-> ⊢ z * 2.8 = s ^ 2 + 1.96 - t ^ 2 -/ linarith
  have W : w=s^2-z^2 := by linarith
  refine ⟨(s^2-(t-1.4)^2)*(t+1.4)/(2.8*t*s),by positivity,?_,fun l => ?_,?_,?_⟩
  --> ⊢ (s ^ 2 - (t - 1.4) ^ 2) * (t + 1.4) / (2.8 * t * s) ≤ 2
  · rw [div_le_iff₀ (by positivity)]
    --> ⊢ (s ^ 2 - (t - 1.4) ^ 2) * (t + 1.4) ≤ 2 * (2.8 * t * s)
    linarith [mul_nonneg (show 0≤ t+1.4-s by linarith) (show 0≤ s*(t+1.4)+(t-1.4)^2 by positivity)]
  --> l : s < 1.4  ⊢ (s ^ 2 - (t - 1.4) ^ 2) * (t + 1.4) / (2.8 * t * s) ≤ s * (1 + 1.4 / (1.4 - s)) / 2.8
  · calc _ ≤ s^2*(t+1.4)/(2.8*t*s) := by gcongr; /-> ⊢ s ^ 2 - (t - 1.4) ^ 2 ≤ s ^ 2 -/ linarith [sq_nonneg (t-1.4)]
      _ = s*(1+1.4/t)/2.8 := by field_simp
      _ ≤ _ := by gcongr <;> linarith
  --> ⊢ ((w + z * (z - 1.4)) / t + z) / s = (s ^ 2 - (t - 1.4) ^ 2) * (t + 1.4) / (2.8 * t * s)
  · rw [W,Z]; field_simp; /-> ⊢ s ^ 2 * 2.8 ^ 2 - (s ^ 2 + 1.96 - t ^ 2) ^ 2 + (s ^ 2 + 1.96 - t ^ 2) * (s ^ 2 + 1.96 - t ^ 2 - 2.8 * 1.4) + t * (s ^ 2 + 1.96 - t ^ 2) * 2.8 = 2.8 * (s ^ 2 - (t - 1.4) ^ 2) * (t + 1.4) -/ ring
  --> ⊢ 2 + 2 * (z - 1.4) / t ≤ 2 * ((s ^ 2 - (t - 1.4) ^ 2) * (t + 1.4) / (2.8 * t * s)) * min 1 (s / 1.4)
  · have : 2+2*(z-1.4)/t=2*((s^2-(t-1.4)^2)*(t+1.4)/(2.8*t*s))*(s/(t+1.4)) := by rw [Z]; field_simp; /-> ⊢ t * 2.8 + (s ^ 2 + 1.96 - t ^ 2 - 2.8 * 1.4) = s ^ 2 - (t - 1.4) ^ 2 -/ ring
    rw [this]; gcongr
    --> ⊢ s / (t + 1.4) ≤ min 1 (s / 1.4)
    exact le_min ((div_le_one (by positivity)).2 (by linarith)) (by gcongr; /-> ⊢ 1.4 ≤ t + 1.4 -/ linarith)
section
variable {N : ℕ} {f : X N → ℝ} (F : Fr N)
def QQ (f : X N → ℝ) := KK F f-14*VV F f cN-2*VV F f cB
lemma heven {k m b E} (H : Chk k m b E) (g : Good f) : (-4)*II F f (fun r => scr b ‖r-cN‖)-E*(∫ x, f x^2)≤ QQ F f := by
  have k0 := H.1
  --> k0 : 0 ≤ k
  have m0 : 0≤ m := by linarith [H.2.1]
  have sc : Continuous (scr b) := by unfold scr; /-> ⊢ Continuous fun s => max (b - b ^ 2 * s) (-b) -/ fun_prop
  have ec {e} (h : 0<e) : Continuous fun r => scr b (rs e cN r) := sc.comp (rs_cd h _).continuous
  have T : Tendsto (fun e => II F f fun r => scr b (rs e cN r)) (𝓝[>] 0) (𝓝 (II F f fun r => scr b ‖r-cN‖)) := by
    refine tendsto_integral_filter_of_dominated_convergence (fun x => b*f x^2) (evp fun e h => (g.i ((ec h).comp F.L.continuous)).1) (evp fun e h => .of_forall fun x => ?_) (g.i continuous_const) (.of_forall fun x => ((sc.tendsto _).comp (rs_t _ _)).mul_const _)
    --> e : ℝ;  h : 0 < e;  x : X N  ⊢ ‖(fun r => scr b (rs e cN r)) (F.L x) * f x ^ 2‖ ≤ b * f x ^ 2
    rw [norm_mul,Real.norm_of_nonneg (sq_nonneg (f x))]; gcongr
    --> ⊢ ‖(fun r => scr b (rs e cN r)) (F.L x)‖ ≤ b
    exact abs_le.2 ⟨le_max_right _ _,max_le (by nlinarith [rs_pos h cN (F.L x),sq_nonneg b]) (by linarith [H.2.2.1])⟩
  have := le_of_tendsto (b:=KK F f) (((V_t F g cN).const_mul 14).add (((V_t F g cB).const_mul 2).add ((T.const_mul (-4)).add_const (II F f fun _ => -E)))) (evp fun e h => by
    --> e : ℝ;  h : 0 < e
    --> ⊢ (14 * II F f fun r => (rs e cN r)⁻¹) + ((2 * II F f fun r => (rs e cB r)⁻¹) + ((-4 * II F f fun r => scr b (rs e cN r)) + II F f fun x => -E)) ≤ KK F f
    have C := ((ec h).const_mul (-4)).fun_add (continuous_const (y:= -E))
    --> C : Continuous fun i => -4 * scr b (rs e cN i) + -E
    have C2 := ((ri_c h cB).const_mul 2).fun_add C
    --> C2 : Continuous fun i => 2 * (rs e cB i)⁻¹ + (-4 * scr b (rs e cN i) + -E)
    rw [←II_add F g _ (ec h) continuous_const,←II_add F g _ (ri_c h _) C,←II_add F g _ (ri_c h _) C2]
    --> ⊢ (II F f fun r => 14 * (rs e cN r)⁻¹ + (2 * (rs e cB r)⁻¹ + (-4 * scr b (rs e cN r) + -E))) ≤ KK F f
    let D r := 1+k*rs e cN r+m*rs e cN r^2
    have Dp r : 0<D r := by have := rs_pos h cN r; /-> this : 0 < rs e cN r -/ positivity
    have dd j r : HasDerivAt (fun t : ℝ => 7/D (r+t•ee j)) (-(7*(k+2*m*rs e cN r)/D r^2)*((r j-cN j)/rs e cN r)) 0 := by
      refine ((hasDerivAt_const _ (7:ℝ)).fun_div ((((rs_d h cN r j).const_mul k).const_add 1).fun_add (((rs_d h cN r j).fun_pow 2).const_mul m)) (Dp _).ne').congr_deriv ?_
      --> ⊢ (0 * (1 + k * rs e cN (r + 0 • ee j) + m * rs e cN (r + 0 • ee j) ^ 2) - 7 * (k * … + m * (↑2 * rs e cN (r + 0 • ee j) ^ (2 - 1) * ((r.ofLp j - cN.ofLp j) / rs e cN r)))) / (1 + k * rs e cN (r + 0 • ee j) + m * rs e cN (r + 0 • ee j) ^ 2) ^ 2 = -(7 * (k + 2 * m * rs e cN r) / D r ^ 2) * ((r.ofLp j - cN.ofLp j) / rs e cN r)
      simp [D]; /-> ⊢ -(7 * (… + m * (2 * rs e cN r * …))) / (1 + k * rs e cN r + m * rs e cN r ^ 2) ^ 2 = -(7 * (k + 2 * m * rs e cN r) / (1 + k * rs e cN r + m * rs e cN r ^ 2) ^ 2 * …) -/ ring
    have cd := rs_cd h cN
    --> cd : ContDiff ℝ 1 (rs e cN)
    refine barta F g (fun j r => 7/D r*((r j-cN j)/rs e cN r)+(r j-cB j)/rs e cB r+ee 2 j) _ _ (fun j => (((contDiff_const.div (by unfold D; fun_prop) fun r => (Dp r).ne').mul (un_cd h _ j)).add (un_cd h _ j)).add contDiff_const) (fun j r => (((dd j r).fun_mul (un_d h cN r j)).fun_add (un_d h cB r j)).add_const _) (((ri_c h _).const_mul _).add C2) fun r => ?_
    --> r : Space  ⊢ (long)
    have s0 := rs_pos h cN r
    --> s0 : 0 < rs e cN r  ⊢ (long)
    have t0 := rs_pos h cB r
    --> t0 : 0 < rs e cB r  ⊢ (long)
    have d0 := Dp r
    --> d0 : 0 < D r  ⊢ (long)
    have cc : cN 0=0 ∧ cN 1=0 ∧ cN 2= -0.175 ∧ cB 0=0 ∧ cB 1=0 ∧ cB 2=1.225 ∧ ee 2 0=0 ∧ ee 2 1=0 ∧ ee 2 2=1 := by simp [cN,cB,ee]
    obtain ⟨c,c0,c2,c3,c4,c5⟩ := geom (z:=r 2+0.175) (w:=r 0^2+r 1^2+e^2) s0 t0 (by positivity) (by simp only [rs_sq,cc]; ring) (by simp only [rs_sq,cc]; /-> ⊢ (r.ofLp 0 - 0) ^ 2 + (r.ofLp 1 - 0) ^ 2 + (r.ofLp 2 - 1.225) ^ 2 + e ^ 2 = r.ofLp 0 ^ 2 + r.ofLp 1 ^ 2 + e ^ 2 + (r.ofLp 2 + 0.175 - 1.4) ^ 2 -/ ring)
    --> c : ℝ;  c0 : 0 ≤ c;  c2 : c ≤ 2
    --> c3 : rs e cN r < 1.4 → c ≤ rs e cN r * (1 + 1.4 / (1.4 - rs e cN r)) / 2.8
    --> c4 : ((r.ofLp 0 ^ 2 + r.ofLp 1 ^ 2 + e ^ 2 + (r.ofLp 2 + 0.175) * (r.ofLp 2 + 0.175 - 1.4)) / rs e cB r + (r.ofLp 2 + 0.175)) / rs e cN r = c
    --> c5 : 2 + 2 * (r.ofLp 2 + 0.175 - 1.4) / rs e cB r ≤ 2 * c * min 1 (rs e cN r / 1.4)  ⊢ (long)
    have L := chk H s0 c0 c2 c3
    --> L : loss k m (rs e cN r) (rs e cN r) c - 4 * scr b (rs e cN r) ≤ E  ⊢ (long)
    have a := mul_le_mul_of_nonneg_left (un_le h cN r) (show 0≤ 7*(k+2*m*rs e cN r)/D r^2+7/D r/rs e cN r+(7/D r)^2 by positivity)
    --> a : (7 * (k + 2 * m * rs e cN r) / D r ^ 2 + 7 / D r / rs e cN r + (7 / D r) ^ 2) * ∑ k, ((r.ofLp k - cN.ofLp k) / rs e cN r) ^ 2 ≤ (7 * (k + 2 * m * rs e cN r) / D r ^ 2 + 7 / D r / rs e cN r + (7 / D r) ^ 2) * 1
    --> ⊢ (long)
    have a2 := mul_le_mul_of_nonneg_left (un_le h cB r) (show 0≤ (rs e cB r)⁻¹+1 by positivity)
    --> a2 : ((rs e cB r)⁻¹ + 1) * ∑ k, ((r.ofLp k - cB.ofLp k) / rs e cB r) ^ 2 ≤ ((rs e cB r)⁻¹ + 1) * 1
    --> ⊢ (long)
    have a3 : 14/rs e cN r=14/D r/rs e cN r+14*(k+m*rs e cN r)/D r := by field_simp; unfold D; /-> ⊢ 1 + k * rs e cN r + m * rs e cN r ^ 2 = 1 + rs e cN r * (k + rs e cN r * m) -/ ring
    have a4 : 0≤ 14/D r*e^2/rs e cN r/rs e cB r := by positivity
    rw [loss,show 1+k*rs e cN r+m*rs e cN r^2=D r from rfl] at L
    --> L : 7 * (k + 2 * m * rs e cN r) / D r ^ 2 + 14 * (k + m * rs e cN r) / D r + (7 / D r) ^ 2 + 2 * (7 / D r) * c + 2 * c * min 1 (rs e cN r / 1.4) - 4 * scr b (rs e cN r) ≤ E
    --> ⊢ (long)
    have zz j : D (r+(0:ℝ)•ee j)=D r := by rw [zero_smul,add_zero]
    simp only [zz]
    --> ⊢ … ≤ ∑ x, (-(7 * (k + 2 * m * rs e cN r) / D r ^ 2) * ((r.ofLp x - cN.ofLp x) / rs e cN r) * (((r + 0 • ee x).ofLp x - cN.ofLp x) / rs e cN (r + 0 • ee x)) + 7 / D r * ((1 - ((r.ofLp x - cN.ofLp x) / rs e cN r) ^ 2) * (rs e cN r)⁻¹) + (1 - ((r.ofLp x - cB.ofLp x) / rs e cB r) ^ 2) * (rs e cB r)⁻¹ - (7 / D r * ((r.ofLp x - cN.ofLp x) / rs e cN r) + (r.ofLp x - cB.ofLp x) / rs e cB r + (ee 2).ofLp x) ^ 2)
    simp only [Fin.sum_univ_three,zero_smul,add_zero,cc] at a a2 ⊢
    --> a : … * (((r.ofLp 0 - 0) / rs e cN r) ^ 2 + ((r.ofLp 1 - 0) / rs e cN r) ^ 2 + ((r.ofLp 2 - -0.175) / rs e cN r) ^ 2) ≤ …
    --> a2 : ((rs e cB r)⁻¹ + 1) * (((r.ofLp 0 - 0) / rs e cB r) ^ 2 + ((r.ofLp 1 - 0) / rs e cB r) ^ 2 + ((r.ofLp 2 - 1.225) / rs e cB r) ^ 2) ≤ ((rs e cB r)⁻¹ + 1) * 1
    --> ⊢ (long)
    linear_combination L+a+a2+a3+a4+c5+14/D r*c4)
  --> this : 14 * VV F f cN + (2 * VV F f cB + ((-4 * II F f fun r => scr b ‖r - cN‖) + II F f fun x => -E)) ≤ KK F f
  simp only [II_c] at this; unfold QQ; /-> this : 14 * VV F f cN + (2 * VV F f cB + (… + -E * ∫ (x : X N), f x ^ 2)) ≤ KK F f  ⊢ (-4 * II F f fun r => scr b ‖r - cN‖) - E * ∫ (x : X N), f x ^ 2 ≤ KK F f - 14 * VV F f cN - 2 * VV F f cB -/ linarith
def el (i : Fin N) : Fr N := ⟨.proj i,fun k => Pi.single i (ee k),by simp⟩
def qd (i : Fin N) (f : X N → ℝ) (x : X N) := ∑ k, fderiv ℝ f x (Pi.single i (ee k))*fderiv ℝ f x (Pi.single i (ee k))-14*(‖x i-cN‖⁻¹*f x^2)-2*(‖x i-cB‖⁻¹*f x^2)
def HI (f : X N → ℝ) (a : ℝ) := Integrable f ∧ ∫ x, f x=a
lemma HI.add {g a b} (h : HI f a) (k : HI g b) : HI (fun x => f x+g x) (a+b) := ⟨h.1.add k.1,by rw [integral_add h.1 k.1,h.2,k.2]⟩
lemma HI.sub {g a b} (h : HI f a) (k : HI g b) : HI (fun x => f x-g x) (a-b) := ⟨h.1.sub k.1,by rw [integral_sub h.1 k.1,h.2,k.2]⟩
lemma HI.mul {a} (h : HI f a) (c) : HI (fun x => c*f x) (c*a) := ⟨h.1.const_mul c,by rw [integral_const_mul,h.2]⟩
lemma HI.sum {ι} (s : Finset ι) {f : ι → X N → ℝ} {a : ι → ℝ} (h : ∀ i∈s, HI (f i) (a i)) : HI (fun x => ∑ i∈s, f i x) (∑ i∈s, a i) := …  -- left out, as it's much like another proof
lemma HI.le {g a b} (h : HI f a) (k : HI g b) (l : ∀ᵐ x, f x≤ g x) : a≤ b := h.2 ▸ k.2 ▸ integral_mono_ae h.1 k.1 l
lemma HI.cg {g a} (h : HI f a) (l : ∀ x, f x=g x) : HI g a := funext l ▸ h
lemma Good.hv (g : Good f) (c) : HI (fun x => ‖F.L x-c‖⁻¹*f x^2) (VV F f c) := ⟨g.v F c,rfl⟩
lemma Good.hk (g : Good f) : HI (fun x => ∑ k, fderiv ℝ f x (F.v k)*fderiv ℝ f x (F.v k)) (KK F f) := HI.sum _ fun _ _ => ⟨g.j _ _,rfl⟩
lemma Good.hn (g : Good f) : HI (fun x => f x^2) (∫ x, f x^2) := ⟨by simpa using g.i (continuous_const (y:=1)),rfl⟩
lemma Good.hq (g : Good f) (i) : HI (qd i f) (QQ (el i) f) := ((g.hk (el i)).sub ((g.hv (el i) cN).mul 14)).sub ((g.hv (el i) cB).mul 2)
def pr (i j : Fin N) (h : i≠j) : Fr N := ⟨(el i).L-(el j).L,fun k => (1/2:ℝ)•((el i).v k-(el j).v k),fun k => by simp [el,h,h.symm]; /-> ⊢ 2⁻¹ • ee k + 2⁻¹ • ee k = ee k -/ module⟩
lemma Good.he (g : Good f) (i j h) : HI (fun x => ‖x i-x j‖⁻¹*f x^2) (VV (pr i j h) f 0) := (g.hv (pr i j h) 0).cg (by simp [pr,el])
end
def Repu (f : X 3 → ℝ) := VV (pr 1 0 (by decide)) f 0+VV (pr 2 0 (by decide)) f 0+VV (pr 2 1 (by decide)) f 0
lemma Good.hr {f : X 3 → ℝ} (g : Good f) : HI (fun x => ‖x 1-x 0‖⁻¹*f x^2+‖x 2-x 0‖⁻¹*f x^2+‖x 2-x 1‖⁻¹*f x^2) (Repu f) := ((g.he _ _ _).add (g.he _ _ _)).add (g.he _ _ _)
def Sy (s : ℝ) : Particles 3 := (molecule 3 2 nuclei).restrict fun ψ => PureSpin 2 ψ ∧ HasAxialMomentum 0 ψ ∧ HasSign (fun r => !₂[r 0, -r 1, r 2]) s ψ
lemma good {s f} (h : (Sy s).IsState f) : Good f := ⟨h.1.of_le (by simp),h.2.1⟩
lemma en {s f} (h : (Sy s).IsState f) : (Sy s).energy f=1/2*(∑ i, QQ (el i) f)+Repu f+nuclearRepulsion nuclei := by
  have g := good h
  --> g : Good f
  have := (((HI.sum .univ fun i _ => g.hq i).mul (1/2)).add g.hr).add (g.hn.mul (nuclearRepulsion nuclei))
  --> this : HI (fun x => 1 / 2 * ∑ i, qd i f x + (‖x 1 - x 0‖⁻¹ * f x ^ 2 + ‖x 2 - x 0‖⁻¹ * f x ^ 2 + ‖x 2 - x 1‖⁻¹ * f x ^ 2) + nuclearRepulsion nuclei * f x ^ 2) (1 / 2 * ∑ i, QQ (el i) f + Repu f + nuclearRepulsion nuclei * ∫ (x : X 3), f x ^ 2)
  rw [h.2.2.2,mul_one] at this
  --> this : HI … (1 / 2 * ∑ i, QQ (el i) f + Repu f + nuclearRepulsion nuclei)
  refine (this.cg fun x => ?_).2
  --> x : X 3
  --> ⊢ 1 / 2 * ∑ i, qd i f x + (‖x 1 - x 0‖⁻¹ * f x ^ 2 + ‖x 2 - x 0‖⁻¹ * f x ^ 2 + ‖x 2 - x 1‖⁻¹ * f x ^ 2) + nuclearRepulsion nuclei * f x ^ 2 = kinetic (Sy s).mass f x + (Sy s).potential x * f x ^ 2
  have : Finset.Iio (0:Fin 3)=∅ ∧ Finset.Iio (1:Fin 3)={0} ∧ Finset.Iio (2:Fin 3)={0,1} := by decide
  simp only [Sy,Particles.restrict,molecule,kinetic,coulomb,qd,Fin.sum_univ_three,this]
  simp [nuclei,cN,cB,ee]; ring
lemma low0 {k m b E s f} (H : Chk k m b E) (h : (Sy s).IsState f) : -1.5*E+nuclearRepulsion nuclei≤ (Sy s).energy f := by
  have g := good h
  --> g : Good f
  have a i := heven (el i) H g
  --> a : ∀ (i : Fin 3), (-4 * II (el i) f fun r => scr b ‖r - cN‖) - E * ∫ (x : X 3), f x ^ 2 ≤ QQ (el i) f
  have I i : HI (fun x => scr b ‖x i-cN‖*f x^2) (II (el i) f fun r => scr b ‖r-cN‖) := ⟨g.i (by unfold scr; fun_prop),rfl⟩
  have P (i j : Fin 3) (n : i≠j) : ∀ᵐ x : X 3, scr b ‖x i-cN‖+scr b ‖x j-cN‖≤ ‖x i-x j‖⁻¹ := by
    filter_upwards [(pr i j n).ae 0] with x hx
    --> x : X 3;  hx : (pr i j n).L x ≠ 0
    have p : 0<‖x i-x j‖ := norm_pos_iff.2 hx
    have t : ‖x i-x j‖≤ ‖x i-cN‖+‖x j-cN‖ := by simpa using norm_sub_le (x i-cN) (x j-cN)
    have u : 2*b-b^2*‖x i-x j‖≤ ‖x i-x j‖⁻¹ := by field_simp; /-> ⊢ b * ‖x i - x j‖ * (2 - b * ‖x i - x j‖) ≤ 1 -/ nlinarith [sq_nonneg (b*‖x i-x j‖-1)]
    have z l : 0≤ b^2*‖x l-cN‖ := by positivity
    simp only [scr,max_def]; /-> ⊢ ((if b - b ^ 2 * ‖x i - cN‖ ≤ -b then -b else b - b ^ 2 * ‖x i - cN‖) + if b - b ^ 2 * ‖x j - cN‖ ≤ -b then -b else b - b ^ 2 * ‖x j - cN‖) ≤ ‖x i - x j‖⁻¹ -/ split_ifs <;> linarith [z i,z j,inv_pos.2 p,H.2.2.1,mul_le_mul_of_nonneg_left t (sq_nonneg b)]
  have := ((((I 0).add (I 1)).add (I 2)).mul 2).le g.hr (by
    --> ⊢ ∀ᵐ (x : X 3), 2 * (scr b ‖x 0 - cN‖ * f x ^ 2 + scr b ‖x 1 - cN‖ * f x ^ 2 + scr b ‖x 2 - cN‖ * f x ^ 2) ≤ ‖x 1 - x 0‖⁻¹ * f x ^ 2 + ‖x 2 - x 0‖⁻¹ * f x ^ 2 + ‖x 2 - x 1‖⁻¹ * f x ^ 2
    filter_upwards [P 1 0 (by decide),P 2 0 (by decide),P 2 1 (by decide)] with x a b c
    --> H : Chk k m b✝ E
    --> a✝ : ∀ (i : Fin 3), (-4 * II (el i) f fun r => scr b✝ ‖r - cN‖) - E * ∫ (x : X 3), f x ^ 2 ≤ QQ (el i) f
    --> I : ∀ (i : Fin 3), HI (fun x => scr b✝ ‖x i - cN‖ * f x ^ 2) (II (el i) f fun r => scr b✝ ‖r - cN‖)
    --> P : ∀ (i j : Fin 3), i ≠ j → ∀ᵐ (x : X 3), scr b✝ ‖x i - cN‖ + scr b✝ ‖x j - cN‖ ≤ ‖x i - x j‖⁻¹
    --> x : X 3;  a : scr b✝ ‖x 1 - cN‖ + scr b✝ ‖x 0 - cN‖ ≤ ‖x 1 - x 0‖⁻¹
    --> b : scr b✝ ‖x 2 - cN‖ + scr b✝ ‖x 0 - cN‖ ≤ ‖x 2 - x 0‖⁻¹
    --> c : scr b✝ ‖x 2 - cN‖ + scr b✝ ‖x 1 - cN‖ ≤ ‖x 2 - x 1‖⁻¹
    --> ⊢ 2 * (scr b✝ ‖x 0 - cN‖ * f x ^ 2 + scr b✝ ‖x 1 - cN‖ * f x ^ 2 + scr b✝ ‖x 2 - cN‖ * f x ^ 2) ≤ …
    linear_combination f x^2*(a+b+c))
  --> this : 2 * (((II (el 0) f fun r => scr b ‖r - cN‖) + II (el 1) f fun r => scr b ‖r - cN‖) + II (el 2) f fun r => scr b ‖r - cN‖) ≤ Repu f
  simp only [h.2.2.2] at a
  --> a : ∀ (i : Fin 3), (-4 * II (el i) f fun r => scr b ‖r - cN‖) - E * 1 ≤ QQ (el i) f
  rw [en h,Fin.sum_univ_three]; /-> ⊢ -1.5 * E + nuclearRepulsion nuclei ≤ 1 / 2 * (QQ (el 0) f + QQ (el 1) f + QQ (el 2) f) + Repu f + nuclearRepulsion nuclei -/ linear_combination (a 0+a 1+a 2)/2+this
def Rl (p q : ℝ) (n : p^2+q^2=1) : Space →ₗᵢ[ℝ] Space where
  toFun r := !₂[r 0-2*p*(p*r 0+q*r 1),r 1-2*q*(p*r 0+q*r 1),r 2]
  map_add' a b := by ext k; /-> k : Fin 3  ⊢ !₂[(a + b).ofLp 0 - 2 * p * (p * (a + b).ofLp 0 + q * (a + b).ofLp 1), (a + b).ofLp 1 - 2 * q * (p * (a + b).ofLp 0 + q * (a + b).ofLp 1), (a + b).ofLp 2].ofLp k = (!₂[a.ofLp 0 - 2 * p * (p * a.ofLp 0 + q * a.ofLp 1), a.ofLp 1 - 2 * q * (p * a.ofLp 0 + q * a.ofLp 1), a.ofLp 2] + !₂[b.ofLp 0 - 2 * p * (p * b.ofLp 0 + q * b.ofLp 1), b.ofLp 1 - 2 * q * (p * b.ofLp 0 + q * b.ofLp 1), b.ofLp 2]).ofLp k -/ fin_cases k <;> simp <;> ring
  map_smul' a b := by ext k; /-> k : Fin 3  ⊢ !₂[(a • b).ofLp 0 - 2 * p * (p * (a • b).ofLp 0 + q * (a • b).ofLp 1), (a • b).ofLp 1 - 2 * q * (p * (a • b).ofLp 0 + q * (a • b).ofLp 1), (a • b).ofLp 2].ofLp k = ((RingHom.id ℝ) a • !₂[b.ofLp 0 - 2 * p * (p * b.ofLp 0 + q * b.ofLp 1), b.ofLp 1 - 2 * q * (p * b.ofLp 0 + q * b.ofLp 1), b.ofLp 2]).ofLp k -/ fin_cases k <;> simp <;> ring
  norm_map' r := by
    --> ⊢ ‖{ toFun := fun r => !₂[r.ofLp 0 - 2 * p * (p * r.ofLp 0 + q * r.ofLp 1), r.ofLp 1 - 2 * q * (p * r.ofLp 0 + q * r.ofLp 1), r.ofLp 2], map_add' := ⋯, map_smul' := ⋯ } r‖ = ‖r‖
    rw [←sq_eq_sq₀ (norm_nonneg _) (norm_nonneg _),nsq,nsq]; simp
    --> ⊢ (r.ofLp 0 - …) ^ 2 + (r.ofLp 1 - …) ^ 2 = r.ofLp 0 ^ 2 + r.ofLp 1 ^ 2
    linear_combination 4*(p*r 0+q*r 1)^2*n
def Re (p q n) := (Rl p q n).toLinearIsometryEquiv rfl
lemma Re_a (p q n r) : Re p q n r= !₂[r 0-2*p*(p*r 0+q*r 1),r 1-2*q*(p*r 0+q*r 1),r 2] := rfl
lemma Re_i (p q n r) : Re p q n (Re p q n r)=r := by
  ext k; /-> k : Fin 3  ⊢ ((Re p q n) ((Re p q n) r)).ofLp k = r.ofLp k -/ fin_cases k <;> simp [Re_a] <;> grind
lemma qodd {f : X 2 → ℝ} (g : Good f) (p q n i) (h : ∀ x, f (Function.update x i (Re p q n (x i)))= -f x) : -16*(∫ x, f x^2)≤ QQ (el i) f := by
  obtain ⟨K,hK⟩ := g.d.lipschitzWith_of_hasCompactSupport g.s one_ne_zero
  --> K : NNReal;  hK : LipschitzWith K f
  have b (x : X 2) : f x^2≤ (K:ℝ)^2*(p*x i 0+q*x i 1)^2 := by
    have d : dist x (Function.update x i (Re p q n (x i)))≤ 2*|p*x i 0+q*x i 1| := by
      refine (dist_pi_le_iff (by positivity)).2 fun j => ?_
      --> j : Fin 2
      --> ⊢ dist (x j) (Function.update x i ((Re p q n) (x i)) j) ≤ 2 * |p * (x i).ofLp 0 + q * (x i).ofLp 1|
      by_cases e : j=i
      --> e : j = i
      · rw [e,Function.update_self,dist_eq_norm,←sq_le_sq₀ (by positivity) (by positivity),nsq,mul_pow,sq_abs]
        --> ⊢ (x i - (Re p q n) (x i)).ofLp 0 ^ 2 + (x i - (Re p q n) (x i)).ofLp 1 ^ 2 + (x i - (Re p q n) (x i)).ofLp 2 ^ 2 ≤ 2 ^ 2 * (p * (x i).ofLp 0 + q * (x i).ofLp 1) ^ 2
        simp [Re_a]; apply le_of_eq; /-> ⊢ (2 * p * …) ^ 2 + (2 * q * (p * (x i).ofLp 0 + q * (x i).ofLp 1)) ^ 2 = 2 ^ 2 * (p * (x i).ofLp 0 + q * (x i).ofLp 1) ^ 2 -/ linear_combination 4*(p*x i 0+q*x i 1)^2*n
      --> e : ¬j = i
      · simp [e]
    have := hK.dist_le_mul_of_le d
    --> this : dist (f x) (f (Function.update x i ((Re p q n) (x i)))) ≤ ↑K * (2 * |p * (x i).ofLp 0 + q * (x i).ofLp 1|)
    rw [h,Real.dist_eq,abs_le] at this
    --> this : -(↑K * …) ≤ f x - -f x ∧ f x - -f x ≤ ↑K * (2 * |p * (x i).ofLp 0 + q * (x i).ofLp 1|)
    rw [←sq_abs (_+_),←mul_pow]; /-> ⊢ f x ^ 2 ≤ (↑K * |p * (x i).ofLp 0 + q * (x i).ofLp 1|) ^ 2 -/ apply sq_le_sq' <;> linarith [this.1,this.2]
  have a := hodd (el i) g cN rfl rfl p q _ n (sq_nonneg _) b
  --> a : 16 * VV (el i) f cN - 16 * ∫ (x : X 2), f x ^ 2 ≤ KK (el i) f
  have c := hodd (el i) g cB rfl rfl p q _ n (sq_nonneg _) b
  --> c : 16 * VV (el i) f cB - 16 * ∫ (x : X 2), f x ^ 2 ≤ KK (el i) f
  unfold QQ; /-> ⊢ -16 * ∫ (x : X 2), f x ^ 2 ≤ KK (el i) f - 14 * VV (el i) f cN - 2 * VV (el i) f cB -/ linarith
lemma qinv {f : X 2 → ℝ} (g : Good f) (R : Fin 2 → Space ≃ₗᵢ[ℝ] Space) (h : ∀ i, R i cN=cN ∧ R i cB=cB) (u : X 2 → ℝ) (hu : ∀ x, u x=f fun i => R i (x i)) :
    Good u ∧ (∫ x, u x^2)=(∫ x, f x^2) ∧ ∀ i, QQ (el i) u=QQ (el i) f := by
  let T : X 2 ≃L[ℝ] X 2 := .piCongrRight fun i => (R i).toContinuousLinearEquiv
  have Ta x i : T x i=R i (x i) := rfl
  obtain rfl : u=f∘T := funext hu
  --> ⊢ Good (f ∘ ⇑T) ∧ ∫ (x : X 2), (f ∘ ⇑T) x ^ 2 = ∫ (x : X 2), f x ^ 2 ∧ ∀ (i : Fin 2), QQ (el i) (f ∘ ⇑T) = QQ (el i) f
  have G : Good (f∘T) := ⟨g.d.comp T.contDiff,g.s.comp_homeomorph T.toHomeomorph⟩
  have m : MeasurePreserving T := volume_preserving_pi fun i => (R i).measurePreserving
  have I (w : X 2 → ℝ) := m.integral_comp T.toHomeomorph.measurableEmbedding w
  --> I : ∀ (w : X 2 → ℝ), ∫ (x : X 2), w (T x) ∂volume = ∫ (y : X 2), w y ∂volume
  refine ⟨G,I fun x => f x^2,fun i => ?_⟩
  --> i : Fin 2
  rw [←(G.hq i).2,←(g.hq i).2,←I (qd i f)]
  --> ⊢ ∫ (x : X 2), qd i (f ∘ ⇑T) x = ∫ (x : X 2), qd i f (T x) ∂volume
  congr 1; ext x
  --> x : X 2  ⊢ qd i (f ∘ ⇑T) x = qd i f (T x)
  have a c (e : R i c=c) : ‖T x i-c‖=‖x i-c‖ := by rw [←(R i).norm_map (x i-c),map_sub,e,Ta]
  have b v : T (Pi.single i v)=Pi.single i (R i v) := by
    funext j; /-> j : Fin 2  ⊢ T (Pi.single i v) j = Pi.single i ((R i) v) j -/ by_cases e : j=i <;> simp [Ta,e]
  unfold qd; rw [a _ (h i).1,a _ (h i).2,T.comp_right_fderiv]
  --> ⊢ ∑ k, (fderiv ℝ f (T x) ∘SL ↑T) (Pi.single i (ee k)) * (fderiv ℝ f (T x) ∘SL ↑T) (Pi.single i (ee k)) - 14 * (‖x i - cN‖⁻¹ * (f ∘ ⇑T) x ^ 2) - 2 * (‖x i - cB‖⁻¹ * (f ∘ ⇑T) x ^ 2) = ∑ k, (fderiv ℝ f (T x)) (Pi.single i (ee k)) * (fderiv ℝ f (T x)) (Pi.single i (ee k)) - 14 * (‖x i - cN‖⁻¹ * f (T x) ^ 2) - 2 * (‖x i - cB‖⁻¹ * f (T x) ^ 2)
  congr 2
  --> ⊢ ∑ k, (fderiv ℝ f (T x) ∘SL ↑T) (Pi.single i (ee k)) * (fderiv ℝ f (T x) ∘SL ↑T) (Pi.single i (ee k)) = ∑ k, (fderiv ℝ f (T x)) (Pi.single i (ee k)) * (fderiv ℝ f (T x)) (Pi.single i (ee k))
  let l : Space →L[ℝ] ℝ := (fderiv ℝ f (T x)).comp (.single ℝ (fun _ => Space) i)
  let B := EuclideanSpace.basisFun (Fin 3) ℝ
  simpa [l,B,b,sq,ee] using ((B.map (R i)).norm_dual l).symm.trans (B.norm_dual l)
lemma two {k m E} (H : Chk k m 0 E) {f : X 2 → ℝ} (g : Good f) (p q n) (h : ∀ x, f (fun i => Re p q n (x i))= -f x) : 0≤ QQ (el 0) f+QQ (el 1) f+(E+16)*∫ x, f x^2 := by
  let u (x : X 2) := f (Function.update x 0 (Re p q n (x 0)))
  obtain ⟨G,a,b⟩ := qinv g ![Re p q n,.refl ℝ _] (by intro i; fin_cases i <;> simp [Re_a,cN,cB]) u (fun x => congrArg f (by funext i; /-> x : X 2;  i : Fin 2  ⊢ Function.update x 0 ((Re p q n) (x 0)) i = (![Re p q n, LinearIsometryEquiv.refl ℝ Space] i) (x i) -/ fin_cases i <;> simp))
  --> G : Good u;  a : ∫ (x : X 2), u x ^ 2 = ∫ (x : X 2), f x ^ 2
  --> b : ∀ (i : Fin 2), QQ (el i) u = QQ (el i) f
  have P : Good fun x => f x+u x := ⟨g.d.add G.d,g.s.add G.s⟩
  have M : Good fun x => f x-u x := ⟨g.d.sub G.d,g.s.sub G.s⟩
  have d := g.d.differentiable one_ne_zero
  --> d : Differentiable ℝ f
  have D := G.d.differentiable one_ne_zero
  --> D : Differentiable ℝ u
  have A i := (((P.hq i).add (M.hq i)).cg (g:=fun x => 2*(qd i f x+qd i u x)) fun x => by
    --> i : Fin 2;  x : X 2
    --> ⊢ qd i (fun x => f x + u x) x + qd i (fun x => f x - u x) x = 2 * (qd i f x + qd i u x)
    simp only [qd,fderiv_fun_add (d x) (D x),fderiv_fun_sub (d x) (D x),Fin.sum_univ_three,ContinuousLinearMap.add_apply,ContinuousLinearMap.sub_apply]; ring).2.symm.trans (((g.hq i).add (G.hq i)).mul 2).2
  --> A : ∀ (i : Fin 2), ((QQ (el i) fun x => f x + u x) + QQ (el i) fun x => f x - u x) = 2 * (QQ (el i) f + QQ (el i) u)
  have B := ((P.hn.add M.hn).cg (g:=fun x => 2*(f x^2+u x^2)) fun x => by ring).2.symm.trans ((g.hn.add G.hn).mul 2).2
  --> B : (∫ (x : X 2), (f x + u x) ^ 2) + ∫ (x : X 2), (f x - u x) ^ 2 = 2 * ((∫ (x : X 2), f x ^ 2) + ∫ (x : X 2), u x ^ 2)
  have o := qodd M p q n 0 (by simp [u,Re_i])
  --> o : -16 * ∫ (x : X 2), (f x - u x) ^ 2 ≤ QQ (el 0) fun x => f x - u x
  have o2 := qodd P p q n 1 (fun x => by
    --> x : Fin 2 → Space
    --> ⊢ f (Function.update x 1 ((Re p q n) (x 1))) + u (Function.update x 1 ((Re p q n) (x 1))) = -(f x + u x)
    simp only [u]; rw [neg_add_rev,←h,←h]
    --> ⊢ … + f (Function.update … 0 ((Re p q n) (Function.update x 1 ((Re p q n) (x 1)) 0))) = (f fun i => (Re p q n) (Function.update x 0 ((Re p q n) (x 0)) i)) + f fun i => (Re p q n) (x i)
    congr 2 <;> funext i <;> fin_cases i <;> simp [Re_i])
  --> o2 : -16 * ∫ (x : X 2), (f x + u x) ^ 2 ≤ QQ (el 1) fun x => f x + u x
  have e := heven (el 0) H P
  --> e : (-4 * II (el 0) (fun x => f x + u x) fun r => scr 0 ‖r - cN‖) - E * ∫ (x : X 2), (f x + u x) ^ 2 ≤ QQ (el 0) fun x => f x + u x
  have e2 := heven (el 1) H M
  --> e2 : (-4 * II (el 1) (fun x => f x - u x) fun r => scr 0 ‖r - cN‖) - E * ∫ (x : X 2), (f x - u x) ^ 2 ≤ QQ (el 1) fun x => f x - u x
  have z s : scr 0 s=0 := by simp [scr]
  simp only [z,II_c,a,b] at e e2 A B
  --> e : -4 * (0 * ∫ (x : X 2), (f x + u x) ^ 2) - E * ∫ (x : X 2), (f x + u x) ^ 2 ≤ QQ (el 0) fun x => f x + u x
  --> e2 : -4 * (0 * ∫ (x : X 2), (f x - u x) ^ 2) - E * ∫ (x : X 2), (f x - u x) ^ 2 ≤ QQ (el 1) fun x => f x - u x
  --> A : ∀ (i : Fin 2), … = 2 * (QQ (el i) f + QQ (el i) f)
  --> B : … = 2 * ((∫ (x : X 2), f x ^ 2) + ∫ (x : X 2), f x ^ 2)
  linear_combination (o+o2+e+e2+A 0+A 1+(E+16)*B)/4
lemma rotinv {f : X 3 → ℝ} (g : Good f) (h : HasAxialMomentum 0 f) (t x) : f (rotateAboutZ t∘x)=f x := by
  have d t : f (rotateAboutZ (t+t)∘x)+f x=2*f (rotateAboutZ t∘x) := by
    have := h t (rotateAboutZ t∘x)
    --> this : f (rotateAboutZ t ∘ rotateAboutZ t ∘ x) + f (rotateAboutZ (-t) ∘ rotateAboutZ t ∘ x) = 2 * Real.cos (↑0 * t) * f (rotateAboutZ t ∘ x)
    simp only [Nat.cast_zero,zero_mul,Real.cos_zero,mul_one] at this
    --> this : … = 2 * f (rotateAboutZ t ∘ x)
    rw [←this]; have := Real.sin_sq_add_cos_sq t
    --> this : Real.sin t ^ 2 + Real.cos t ^ 2 = 1
    --> ⊢ f (rotateAboutZ (t + t) ∘ x) + f x = f (rotateAboutZ t ∘ rotateAboutZ t ∘ x) + f (rotateAboutZ (-t) ∘ rotateAboutZ t ∘ x)
    congr 2 <;> ext i k <;> fin_cases k <;> simp [rotateAboutZ,Real.sin_add,Real.cos_add] <;> grind
  have e (n : ℕ) : ∃ s, f (rotateAboutZ s∘x)-f x=2^n*(f (rotateAboutZ t∘x)-f x) := by
    induction n with
    --> ⊢ ∃ s, f (rotateAboutZ s ∘ x) - f x = 2 ^ 0 * (f (rotateAboutZ t ∘ x) - f x)
    | zero => exact ⟨t,by simp⟩
    --> i : ∃ s, f (rotateAboutZ s ∘ x) - f x = 2 ^ n * (f (rotateAboutZ t ∘ x) - f x)
    --> ⊢ ∃ s, f (rotateAboutZ s ∘ x) - f x = 2 ^ (n + 1) * (f (rotateAboutZ t ∘ x) - f x)
    | succ n i => obtain ⟨s,i⟩ := i; /-> s : ℝ;  i : f (rotateAboutZ s ∘ x) - f x = 2 ^ n * (f (rotateAboutZ t ∘ x) - f x) -/ exact ⟨s+s,by linear_combination d s+2*i⟩
  obtain ⟨C,c⟩ := g.s.exists_bound_of_continuous g.d.continuous
  --> C : ℝ;  c : ∀ (x : X 3), ‖f x‖ ≤ C
  by_contra z
  --> z : ¬f (rotateAboutZ t ∘ x) = f x  ⊢ False
  have p := abs_pos.2 (sub_ne_zero.2 z)
  --> p : 0 < |f (rotateAboutZ t ∘ x) - f x|
  obtain ⟨n,hn⟩ := pow_unbounded_of_one_lt ((C+C)/ |f (rotateAboutZ t∘x)-f x|) one_lt_two
  --> n : ℕ;  hn : (C + C) / |f (rotateAboutZ t ∘ x) - f x| < 2 ^ n
  obtain ⟨s,i⟩ := e n
  --> s : ℝ;  i : f (rotateAboutZ s ∘ x) - f x = 2 ^ n * (f (rotateAboutZ t ∘ x) - f x)
  have := norm_sub_le_of_le (c (rotateAboutZ s∘x)) (c x)
  --> this : ‖f (rotateAboutZ s ∘ x) - f x‖ ≤ C + C
  rw [div_lt_iff₀ p] at hn; simp [i] at this; /-> hn : C + C < 2 ^ n * |f (rotateAboutZ t ∘ x) - f x|;  this : 2 ^ n * |f (rotateAboutZ t ∘ x) - f x| ≤ C + C -/ linarith
lemma slice3 {k m E f} (H : Chk k m 0 E) (h : (Sy (-1)).IsState f) (j : Fin 3) : 0≤ QQ (el (j.succAbove 0)) f+QQ (el (j.succAbove 1)) f+(E+16)*1 := by
  have g := good h
  --> g : Good f
  have I := ((g.hq (j.succAbove 0)).add (g.hq (j.succAbove 1))).add (g.hn.mul (E+16))
  --> I : HI (fun x => qd (j.succAbove 0) f x + qd (j.succAbove 1) f x + (E + 16) * f x ^ 2) (QQ (el (j.succAbove 0)) f + QQ (el (j.succAbove 1)) f + (E + 16) * ∫ (x : X 3), f x ^ 2)
  rw [h.2.2.2] at I
  --> I : HI … (… + (E + 16) * 1)
  have mp := (volume_preserving_piFinSuccAbove (fun _ : Fin 3 => Space) j).symm
  --> mp : MeasurePreserving (⇑(MeasurableEquiv.piFinSuccAbove (fun x => Space) j).symm) volume volume
  rw [←I.2,←mp.integral_comp']
  --> ⊢ 0 ≤ ∫ (x : Space × (Fin 2 → Space)), qd (j.succAbove 0) f ((MeasurableEquiv.piFinSuccAbove (fun x => Space) j).symm x) + qd (j.succAbove 1) f ((MeasurableEquiv.piFinSuccAbove (fun x => Space) j).symm x) + (E + 16) * f ((MeasurableEquiv.piFinSuccAbove (fun x => Space) j).symm x) ^ 2 ∂volume
  refine le_of_le_of_eq ?_ (integral_prod _ (mp.integrable_comp_of_integrable I.1)).symm
  --> ⊢ 0 ≤ ∫ (x : Space) (y : Fin 2 → Space), ((fun x => qd (j.succAbove 0) f x + qd (j.succAbove 1) f x + (E + 16) * f x ^ 2) ∘ ⇑…) (x, y)
  refine integral_nonneg fun y => ?_
  --> y : Space  ⊢ 0 y ≤ ∫ (y_1 : Fin 2 → Space), … (y, y_1)
  let J (z : X 2) : X 3 := j.insertNth y z
  have cd : ContDiff ℝ 1 J := contDiff_pi.2 (j.forall_iff_succAbove.2 ⟨by simp [J,contDiff_const],fun i => by simp [J]; /-> i : Fin 2  ⊢ ContDiff ℝ 1 fun x => x i -/ fun_prop⟩)
  have G : Good fun z => f (J z) := ⟨g.d.comp cd,.intro (IsCompact.image g.s (f:=fun (x : X 3) i => x (j.succAbove i)) (by fun_prop)) fun z n => by
    --> z : X 2;  n : z ∉ (fun x i => x (j.succAbove i)) '' tsupport f  ⊢ f (J z) = 0
    by_contra c; /-> c : ¬f (J z) = 0  ⊢ False -/ exact n ⟨J z,subset_tsupport _ c,by simp [J]⟩⟩
  obtain ⟨r,t,y0,y1⟩ : ∃ r t, r*Real.cos t=y 0 ∧ r*Real.sin t=y 1 := ⟨_,_,Complex.norm_mul_cos_arg ⟨y 0,y 1⟩,Complex.norm_mul_sin_arg ⟨y 0,y 1⟩⟩
  have sc := Real.sin_sq_add_cos_sq t
  --> sc : Real.sin t ^ 2 + Real.cos t ^ 2 = 1
  have n : Real.sin t^2+(-Real.cos t)^2=1 := by simp
  have T := two H G _ _ n (fun z => by
    --> z : X 2  ⊢ f (J fun i => (Re (Real.sin t) (-Real.cos t) n) (z i)) = -f (J z)
    have a : J (fun i => Re _ _ n (z i))=fun i => Re _ _ n (J z i) := funext (j.forall_iff_succAbove.2 ⟨by
      --> ⊢ J (fun i => (Re (Real.sin t) (-Real.cos t) n) (z i)) j = (Re (Real.sin t) (-Real.cos t) n) (J z j)
      have : Real.sin t*y 0+ -Real.cos t*y 1=0 := by rw [←y0,←y1]; /-> ⊢ Real.sin t * (r * Real.cos t) + -Real.cos t * (r * Real.sin t) = 0 -/ ring
      simp only [J,Fin.insertNth_apply_same,Re_a,this]; ext k; fin_cases k <;> simp,by simp [J]⟩)
    --> a : (J fun i => (Re (Real.sin t) (-Real.cos t) n) (z i)) = fun i => (Re (Real.sin t) (-Real.cos t) n) (J z i)
    rw [a,←neg_one_mul (f _),←h.2.2.1.2.2.2 (J z)]
    --> ⊢ (f fun i => (Re (Real.sin t) (-Real.cos t) n) (J z i)) = f ((fun r => !₂[r.ofLp 0, -r.ofLp 1, r.ofLp 2]) ∘ J z)
    refine Eq.trans (congrArg f ?_) (rotinv g h.2.2.1.2.2.1 (t+t) _)
    --> ⊢ (fun i => …) = rotateAboutZ (t + t) ∘ … ∘ J z
    clear * - sc
    ext i k; /-> i k : Fin 3  ⊢ ((Re (Real.sin t) (-Real.cos t) n) (J z i)).ofLp k = ((rotateAboutZ (t + t) ∘ …) i).ofLp k -/ fin_cases k <;> simp [Re_a,rotateAboutZ,Real.sin_add,Real.cos_add] <;> grind)
  --> T : 0 ≤ ((QQ (el 0) fun z => f (J z)) + QQ (el 1) fun z => f (J z)) + (E + 16) * ∫ (x : X 2), f (J x) ^ 2
  have q a z : qd a (fun z => f (J z)) z=qd (j.succAbove a) f (J z) := by
    have d (v : Space) : fderiv ℝ (fun z => f (J z)) z (Pi.single a v)=fderiv ℝ f (J z) (Pi.single (j.succAbove a) v) := by
      have e (t : ℝ) : J (z+t•(Pi.single a v : X 2))=J z+t•(Pi.single (j.succAbove a) v : X 3) := funext (j.forall_iff_succAbove.2 (by simp [J,Pi.single_apply]))
      exact (ld G.d z _).unique (by simpa only [e] using ld g.d (J z) (Pi.single (j.succAbove a) v))
    simp only [qd,d]; /-> ⊢ ∑ x, (fderiv ℝ f (J z)) (Pi.single (j.succAbove a) (ee x)) * (fderiv ℝ f (J z)) (Pi.single (j.succAbove a) (ee x)) - 14 * (‖z a - cN‖⁻¹ * f (J z) ^ 2) - 2 * (‖z a - cB‖⁻¹ * f (J z) ^ 2) = ∑ k, (fderiv ℝ f (J z)) (Pi.single (j.succAbove a) (ee k)) * (fderiv ℝ f (J z)) (Pi.single (j.succAbove a) (ee k)) - 14 * (‖J z (j.succAbove a) - cN‖⁻¹ * f (J z) ^ 2) - 2 * (‖J z (j.succAbove a) - cB‖⁻¹ * f (J z) ^ 2) -/ simp [J]
  rw [←(((G.hq 0).add (G.hq 1)).add (G.hn.mul (E+16))).2] at T
  --> T : 0 ≤ ∫ (x : X 2), (fun x => qd 0 (fun z => f (J z)) x + qd 1 (fun z => f (J z)) x + (E + 16) * f (J x) ^ 2) x
  simp only [q] at T; /-> T : 0 ≤ ∫ (x : X 2), qd (j.succAbove 0) f (J x) + qd (j.succAbove 1) f (J x) + (E + 16) * f (J x) ^ 2 -/ exact T
lemma low1 {k m E f} (H : Chk k m 0 E) (h : (Sy (-1)).IsState f) : -0.75*(E+16)+nuclearRepulsion nuclei≤ (Sy (-1)).energy f := by
  have a : 0≤ QQ (el 1) f+QQ (el 2) f+_ := slice3 H h 0
  --> a : 0 ≤ QQ (el 1) f + QQ (el 2) f + (E + 16) * 1
  have b : 0≤ QQ (el 0) f+QQ (el 2) f+_ := slice3 H h 1
  --> b : 0 ≤ QQ (el 0) f + QQ (el 2) f + (E + 16) * 1
  have c : 0≤ QQ (el 0) f+QQ (el 1) f+_ := slice3 H h 2
  --> c : 0 ≤ QQ (el 0) f + QQ (el 1) f + (E + 16) * 1
  have : 0≤ Repu f := by unfold Repu VV II; /-> ⊢ 0 ≤ ((∫ (x : X 3), (fun r => ‖r - 0‖⁻¹) ((pr 1 0 Repu._proof_1).L x) * f x ^ 2) + ∫ (x : X 3), (fun r => ‖r - 0‖⁻¹) ((pr 2 0 Repu._proof_2).L x) * f x ^ 2) + ∫ (x : X 3), (fun r => ‖r - 0‖⁻¹) ((pr 2 1 Repu._proof_3).L x) * f x ^ 2 -/ positivity
  rw [en h,Fin.sum_univ_three]; /-> ⊢ … ≤ 1 / 2 * (QQ (el 0) f + QQ (el 1) f + QQ (el 2) f) + Repu f + nuclearRepulsion nuclei -/ linarith
open Finset
def vv (p : ℕ) : X 3 := fun i => WithLp.toLp 2 fun k => if 3*i.val+k.val=p then 1 else 0
lemma vv_e (i k : Fin 3) : vv (3*i.val+k.val)=Pi.single i (ee k) := by
  ext j l; by_cases h : j=i
  --> j l : Fin 3;  h : j = i  ⊢ (vv (3 * ↑i + ↑k) j).ofLp l = (Pi.single i (ee k) j).ofLp l
  · simp [vv,h,ee,Fin.val_inj]
  --> j l : Fin 3;  h : ¬j = i  ⊢ (vv (3 * ↑i + ↑k) j).ofLp l = (Pi.single i (ee k) j).ofLp l
  · simp [vv,h]; /-> ⊢ ¬3 * ↑j + ↑l = 3 * ↑i + ↑k -/ omega
lemma vv_z {p} (h : ¬p<9) : vv p=0 := by ext i k; simp [vv]; /-> i k : Fin 3  ⊢ ¬3 * ↑i + ↑k = p -/ omega
def DD (f : X 3 → ℝ) (p : ℕ) (x : X 3) := fderiv ℝ f x (vv p)+(if p<9 then 0 else 1)*f x
lemma DD9 (f x) : DD f 9 x=f x := by simp [DD,vv_z]
lemma DDe (f x) (i k : Fin 3) : DD f (3*i.val+k.val) x=fderiv ℝ f x (Pi.single i (ee k)) := by
  rw [DD,vv_e,if_pos (by omega)]; /-> ⊢ (fderiv ℝ f x) (Pi.single i (ee k)) + 0 * f x = (fderiv ℝ f x) (Pi.single i (ee k)) -/ simp
def mm (f : X 3 → ℝ) (p q : ℕ) (e : Fin 3) (j : ℕ) (x : X 3) := Real.exp (-tt j*‖x e-cN‖^2)*(DD f p x*DD f q x)
def UU (M : ℕ → ℕ → Fin 3 → ℕ → ℝ) (a : ℝ) := (∑ i : Fin 3, ∑ j : Fin 3, ∑ k : Fin 3, (if i.val=j.val then 1/2+1/(4*a) else -1/(8*a))*M (3*i.val+k.val) (3*j.val+k.val) 0 20)+(3*a/2+3*ww 20)*M 9 9 0 20-∑ i, ∑ j∈range 20, ww j*M 9 9 i j
lemma potle (H : Facts) (r : Space) (a : r≠cN) (b : r≠cB) : pot ‖r-cN‖-ww 20≤ 7*‖r-cN‖⁻¹+‖r-cB‖⁻¹ := by
  obtain ⟨-,h,-,h1,h2,-⟩ := H
  --> h : ∀ j < 21, 0 ≤ tt j ∧ 0 ≤ ww j;  h1 : pot 10 ≤ ww 20
  --> h2 : ∀ i < 100000, pot (gr i) - ww 20 ≤ 7 / gr (i + 1) + 1 / (gr (i + 1) + 1.4)
  have p := norm_pos_iff.2 (sub_ne_zero.2 a)
  --> p : 0 < ‖r - cN‖
  have q := norm_pos_iff.2 (sub_ne_zero.2 b)
  --> q : 0 < ‖r - cB‖
  have m {s t} (u : 0≤ s) (v : s≤ t) : pot t≤ pot s := sum_le_sum fun j hj => by
    --> s t : ℝ;  u : 0 ≤ s;  v : s ≤ t;  j : ℕ;  hj : j ∈ range 20
    --> ⊢ ww j * Real.exp (-tt j * t ^ 2) ≤ ww j * Real.exp (-tt j * s ^ 2)
    obtain ⟨c,d⟩ := h j (by simp at hj; /-> hj : j < 20  ⊢ j < 21 -/ omega)
    --> c : 0 ≤ tt j;  d : 0 ≤ ww j
    simp only [neg_mul]; /-> ⊢ ww j * Real.exp (-(tt j * t ^ 2)) ≤ ww j * Real.exp (-(tt j * s ^ 2)) -/ gcongr
  have n : ‖cN-cB‖=1.4 := by rw [←sq_eq_sq₀ (norm_nonneg _) (by norm_num),nsq]; simp [cN,cB]; /-> ⊢ (-0.175 - 1.225) ^ 2 = 1.4 ^ 2 -/ norm_num
  have t := norm_sub_le_norm_sub_add_norm_sub r cN cB
  --> t : ‖r - cB‖ ≤ ‖r - cN‖ + ‖cN - cB‖
  rcases lt_or_ge ‖r-cN‖ 10 with l|l
  --> l : ‖r - cN‖ < 10
  · obtain ⟨i,hi,u,v,w⟩ := grid p.le l
    --> i : ℕ;  hi : i < 100000;  u : 0 ≤ gr i;  v : gr i ≤ ‖r - cN‖;  w : ‖r - cN‖ ≤ gr (i + 1)
    refine (sub_le_sub_right (m u v) _).trans ((h2 i hi).trans ?_)
    --> ⊢ 7 / gr (i + 1) + 1 / (gr (i + 1) + 1.4) ≤ 7 * ‖r - cN‖⁻¹ + ‖r - cB‖⁻¹
    rw [←div_eq_mul_inv,←one_div]; gcongr; /-> ⊢ ‖r - cB‖ ≤ gr (i + 1) + 1.4 -/ linarith
  --> l : 10 ≤ ‖r - cN‖
  · exact (sub_nonpos.2 ((m (by norm_num) l).trans h1)).trans (by positivity)
lemma enup (H : Facts) {s f a} (h : (Sy s).IsState f) (ha : 0<a) : (Sy s).energy f≤ UU (fun p q e j => ∫ x, mm f p q e j x) a+nuclearRepulsion nuclei := by
  have g := good h
  --> g : Good f
  have P (i : Fin 3) := ((HI.sum (range 20) fun j _ => HI.mul (f:=fun x => mm f 9 9 i j x) ⟨by simp only [mm,DD9,←sq]; exact g.i (by fun_prop),rfl⟩ (ww j)).sub (g.hn.mul (ww 20))).le (((g.hv (el i) cN).mul 7).add (g.hv (el i) cB)) (by
    --> i : Fin 3
    --> ⊢ ∀ᵐ (x : X 3), ∑ i_1 ∈ range 20, ww i_1 * mm f 9 9 i i_1 x - ww 20 * f x ^ 2 ≤ 7 * (‖(el i).L x - cN‖⁻¹ * f x ^ 2) + ‖(el i).L x - cB‖⁻¹ * f x ^ 2
    filter_upwards [(el i).ae cN,(el i).ae cB] with x a b
    --> ha : 0 < a✝;  x : X 3;  a : (el i).L x ≠ cN;  b : (el i).L x ≠ cB
    have := mul_le_mul_of_nonneg_right (potle H (x i) a b) (sq_nonneg (f x))
    --> this : (pot ‖x i - cN‖ - ww 20) * f x ^ 2 ≤ (7 * ‖x i - cN‖⁻¹ + ‖x i - cB‖⁻¹) * f x ^ 2
    simp only [mm,DD9,←sq,pot,sub_mul,add_mul,sum_mul,mul_assoc] at this ⊢; /-> this : ∑ x_1 ∈ range 20, ww x_1 * (Real.exp (-tt x_1 * ‖x i - cN‖ ^ 2) * f x ^ 2) - ww 20 * f x ^ 2 ≤ 7 * (‖x i - cN‖⁻¹ * f x ^ 2) + ‖x i - cB‖⁻¹ * f x ^ 2  ⊢ ∑ x_1 ∈ range 20, ww x_1 * (Real.exp (-tt x_1 * ‖x i - cN‖ ^ 2) * f x ^ 2) - ww 20 * f x ^ 2 ≤ … -/ exact this)
  --> P : ∀ (i : Fin 3), (∑ i_1 ∈ range 20, ww i_1 * ∫ (x : X 3), (fun x => mm f 9 9 i i_1 x) x) - ww 20 * ∫ (x : X 3), f x ^ 2 ≤ 7 * VV (el i) f cN + VV (el i) f cB
  have J (v w : X 3) : JJ f ((1/2:ℝ)•(v-w)) ((1/2:ℝ)•(v-w))=1/4*(JJ f v v+JJ f w w-JJ f v w-JJ f w v) := by
    have j v w : HI _ (JJ f v w) := ⟨g.j v w,rfl⟩
    --> j : ∀ (v w : X 3), HI (fun x => (fderiv ℝ f x) v * (fderiv ℝ f x) w) (JJ f v w)
    exact ((((((j v v).add (j w w)).sub (j v w)).sub (j w v)).mul (1/4)).cg fun x => by simp only [map_smul,map_sub,smul_eq_mul]; ring).2
  have R (F : Fr 3) : VV F f 0≤ KK F f/(2*a)+a/2 := by
    have := hyd F g 0 ha.le
    --> this : 2 * a * VV F f 0 + -a ^ 2 * ∫ (x : X 3), f x ^ 2 ≤ KK F f
    rw [h.2.2.2] at this; field_simp; /-> this : 2 * a * VV F f 0 + -a ^ 2 * 1 ≤ KK F f  ⊢ VV F f 0 * 2 * a ≤ KK F f + a ^ 2 -/ linarith
  have r := add_le_add (add_le_add (R (pr 1 0 (by decide))) (R (pr 2 0 (by decide)))) (R (pr 2 1 (by decide)))
  --> r : VV (pr 1 0 ⋯) f 0 + VV (pr 2 0 ⋯) f 0 + VV (pr 2 1 ⋯) f 0 ≤ KK (pr 1 0 ⋯) f / (2 * a) + a / 2 + (KK (pr 2 0 ⋯) f / (2 * a) + a / 2) + (KK (pr 2 1 ⋯) f / (2 * a) + a / 2)
  change Repu f≤ _ at r
  --> r : Repu f ≤ …
  have A (i j k : Fin 3) : ∫ x, mm f (3*i.val+k.val) (3*j.val+k.val) 0 20 x=JJ f ((el i).v k) ((el j).v k) := by simp [mm,DDe,H.2.2.1,JJ,el]
  have B : ∫ x, mm f 9 9 0 20 x=1 := by simp [mm,DD9,H.2.2.1,←sq,h.2.2.2]
  simp only [en h,UU,A,B]
  --> ⊢ 1 / 2 * ∑ i, QQ (el i) f + Repu f + nuclearRepulsion nuclei ≤ (∑ x, ∑ x_1, ∑ x_2, (if ↑x = ↑x_1 then 1 / 2 + 1 / (4 * a) else -1 / (8 * a)) * JJ f ((el x).v x_2) ((el x_1).v x_2) + (3 * a / 2 + 3 * ww 20) * 1 - ∑ x, ∑ x_1 ∈ range 20, ww x_1 * ∫ (x_2 : X 3), mm f 9 9 x x_1 x_2) + nuclearRepulsion nuclei
  simp only [QQ,KK,pr,J,Fin.sum_univ_three,h.2.2.2,Fin.val_inj,Fin.reduceEq,if_true,if_false] at r P ⊢
  --> P : ∀ (i : Fin 3), (∑ x ∈ range 20, ww x * ∫ (x_1 : X 3), mm f 9 9 i x x_1) - ww 20 * 1 ≤ 7 * VV (el i) f cN + VV (el i) f cB
  --> ⊢ (long)
  linear_combination r+P 0+P 1+P 2
def ch (x : X 3) := Real.smoothTransition (1-∑ i, ‖x i‖^2)
lemma ch_d : ContDiff ℝ (⊤:ℕ∞) ch := Real.smoothTransition.contDiff.comp (contDiff_const.sub (ContDiff.sum fun i _ => (contDiff_apply ℝ Space i).norm_sq ℝ))
lemma ch_g : Good ch := ⟨ch_d.of_le (by simp),.intro (isCompact_closedBall 0 1) fun x h => Real.smoothTransition.zero_of_nonpos (by
  --> ⊢ 1 - ∑ i, ‖x i‖ ^ 2 ≤ 0
  rw [mem_closedBall_zero_iff,pi_norm_le_iff_of_nonneg zero_le_one] at h
  --> h : ¬∀ (i : Fin 3), ‖x i‖ ≤ 1
  push Not at h; obtain ⟨i,h⟩ := h
  --> i : Fin 3;  h : 1 < ‖x i‖
  have := single_le_sum (fun i _ => sq_nonneg ‖x i‖) (mem_univ i); /-> this : ‖x i‖ ^ 2 ≤ ∑ x_1, ‖x x_1‖ ^ 2 -/ nlinarith)⟩
lemma allow {s u} (h : (Sy s).Allowed u) (c e : ℝ) : (Sy s).Allowed fun x => c*(ch (e•x)*u x) := by
  have a (x : X 3) (p : Equiv.Perm (Fin 3)) : ch (e•(x∘p))=ch (e•x) := by
    unfold ch; congr 2; /-> ⊢ ∑ i, ‖(e • x ∘ ⇑p) i‖ ^ 2 = ∑ i, ‖(e • x) i‖ ^ 2 -/ exact p.sum_comp univ (fun i => ‖(e•x) i‖^2) (by simp)
  have b (R : Space → Space) (h : ∀ r, ‖R r‖^2=‖r‖^2) (x : X 3) : ch (e•(R∘x))=ch (e•x) := by simp [ch,norm_smul,mul_pow,h]
  have r t := b (rotateAboutZ t) fun r => by
    --> t : ℝ;  r : Space  ⊢ ‖rotateAboutZ t r‖ ^ 2 = ‖r‖ ^ 2
    rw [nsq,nsq]; simp [rotateAboutZ]; /-> ⊢ (Real.cos t * r.ofLp 0 - Real.sin t * r.ofLp 1) ^ 2 + (Real.sin t * r.ofLp 0 + Real.cos t * r.ofLp 1) ^ 2 = r.ofLp 0 ^ 2 + r.ofLp 1 ^ 2 -/ linear_combination (r 0^2+r 1^2)*Real.sin_sq_add_cos_sq t
  --> r : ∀ (t : ℝ) (x : X 3), ch (e • rotateAboutZ t ∘ x) = ch (e • x)
  refine ⟨fun i j n m x => ?_,fun j n x => ?_,fun t x => ?_,fun x => ?_⟩ <;> beta_reduce
  --> i j : Fin 3;  n : i ≠ j;  m : ↑i < 2 ↔ ↑j < 2;  x : Fin 3 → Space
  --> ⊢ c * (ch (e • x ∘ ⇑(Equiv.swap i j)) * u (x ∘ ⇑(Equiv.swap i j))) = -(c * (ch (e • x) * u x))
  · rw [a,h.1 i j n m]; /-> ⊢ c * (ch (e • x) * -u x) = -(c * (ch (e • x) * u x)) -/ ring
  --> j : Fin 3;  n : 2 ≤ ↑j;  x : Fin 3 → Space
  --> ⊢ c * (ch (e • x) * u x) = ∑ i with ↑i < 2, c * (ch (e • x ∘ ⇑(Equiv.swap i j)) * u (x ∘ ⇑(Equiv.swap i j)))
  · simp only [a,←mul_sum]; /-> ⊢ c * (ch (e • x) * u x) = c * (ch (e • x) * ∑ i with ↑i < 2, u (x ∘ ⇑(Equiv.swap i j))) -/ rw [←h.2.1 j n]
  --> t : ℝ;  x : Fin 3 → Space
  --> ⊢ c * (ch (e • rotateAboutZ t ∘ x) * u (rotateAboutZ t ∘ x)) + c * (ch (e • rotateAboutZ (-t) ∘ x) * u (rotateAboutZ (-t) ∘ x)) = 2 * Real.cos (↑0 * t) * (c * (ch (e • x) * u x))
  · rw [r,r]; /-> ⊢ c * (ch (e • x) * u (rotateAboutZ t ∘ x)) + c * (ch (e • x) * u (rotateAboutZ (-t) ∘ x)) = … -/ linear_combination c*ch (e•x)*h.2.2.1 t x
  --> x : Fin 3 → Space
  --> ⊢ c * (ch (e • (fun r => !₂[r.ofLp 0, -r.ofLp 1, r.ofLp 2]) ∘ x) * u ((fun r => !₂[r.ofLp 0, -r.ofLp 1, r.ofLp 2]) ∘ x)) = s * (c * (ch (e • x) * u x))
  · rw [b _ (fun r => by rw [nsq,nsq]; simp),h.2.2.2]; /-> ⊢ c * (ch (e • x) * (s * u x)) = s * (c * (ch (e • x) * u x)) -/ ring
lemma cutlim {u} (d : ContDiff ℝ 1 u) (i j) (I : ∀ p q, Integrable (mm u p q i j)) (p q) : Tendsto (fun e : ℝ => ∫ x, mm (fun x => ch (e•x)*u x) p q i j x) (𝓝[>] 0) (𝓝 (∫ x, mm u p q i j x)) := by
  have D (e : ℝ) p x : DD (fun x => ch (e•x)*u x) p x=ch (e•x)*DD u p x+e*fderiv ℝ ch (e•x) (vv p)*u x := by
    have c := ch_g.d
    --> c : ContDiff ℝ 1 ch
    have := (((c.differentiable one_ne_zero (e•x)).hasFDerivAt.comp x ((hasFDerivAt_id (𝕜:=ℝ) x).const_smul e)).fun_mul (d.differentiable one_ne_zero x).hasFDerivAt).fderiv
    --> this : fderiv ℝ (fun i => (ch ∘ HSMul.hSMul e) i * u i) x = (ch ∘ HSMul.hSMul e) x • fderiv ℝ u x + u x • fderiv ℝ ch (e • x) ∘SL (e • ContinuousLinearMap.id ℝ (X 3))
    unfold DD; erw [this]; generalize (if p<9 then (0:ℝ) else 1)=z; simp; /-> z : ℝ  ⊢ ch (e • x) * (fderiv ℝ u x) (vv p) + u x * (e * (fderiv ℝ ch (e • x)) (vv p)) + z * (ch (e • x) * u x) = ch (e • x) * ((fderiv ℝ u x) (vv p) + z * u x) + … -/ ring
  have K (A B : X 3 → ℝ) (a : Continuous A) (b : Continuous B) (s : HasCompactSupport B) p q : ∃ F : ℝ → ℝ, Continuous F ∧ ∀ e : ℝ, HI (fun x => A (e•x)*B (e•x)*mm u p q i j x) (F e) := by
    obtain ⟨C,c⟩ := (s.mul_left (f:=A)).exists_bound_of_continuous (a.mul b)
    --> C : ℝ;  c : ∀ (x : X 3), ‖(A * B) x‖ ≤ C
    have z (e : ℝ) : Integrable fun x => A (e•x)*B (e•x)*mm u p q i j x := (I p q).bdd_mul (Continuous.aestronglyMeasurable (by fun_prop)) (.of_forall fun x => c (e•x))
    refine ⟨_,continuous_of_dominated (fun e => (z e).1) (fun e => .of_forall fun x => ?_) ((I p q).norm.const_mul C) (.of_forall fun x => by fun_prop),fun e => ⟨z e,rfl⟩⟩
    --> e : ℝ;  x : X 3  ⊢ ‖A (e • x) * B (e • x) * mm u p q i j x‖ ≤ C * ‖mm u p q i j x‖
    rw [norm_mul]; gcongr; /-> ⊢ ‖A (e • x) * B (e • x)‖ ≤ C -/ exact c _
  have c := ch_g.d.continuous
  --> c : Continuous ch
  obtain ⟨A,a,a'⟩ := K _ _ c c ch_g.s p q
  --> A : ℝ → ℝ;  a : Continuous A
  --> a' : ∀ (e : ℝ), HI (fun x => ch (e • x) * ch (e • x) * mm u p q i j x) (A e)
  obtain ⟨B,b,b'⟩ := K _ _ (ch_g.dc (vv p)) c ch_g.s 9 q
  --> B : ℝ → ℝ;  b : Continuous B
  --> b' : ∀ (e : ℝ), HI (fun x => (fderiv ℝ ch (e • x)) (vv p) * ch (e • x) * mm u 9 q i j x) (B e)
  obtain ⟨C,c1,c'⟩ := K _ _ (ch_g.dc (vv q)) c ch_g.s p 9
  --> C : ℝ → ℝ;  c1 : Continuous C
  --> c' : ∀ (e : ℝ), HI (fun x => (fderiv ℝ ch (e • x)) (vv q) * ch (e • x) * mm u p 9 i j x) (C e)
  obtain ⟨E,e1,e'⟩ := K _ _ (ch_g.dc (vv p)) (ch_g.dc (vv q)) (ch_g.s.fderiv_apply ℝ _) 9 9
  --> E : ℝ → ℝ;  e1 : Continuous E
  --> e' : ∀ (e : ℝ), HI (fun x => (fderiv ℝ ch (e • x)) (vv p) * (fderiv ℝ ch (e • x)) (vv q) * mm u 9 9 i j x) (E e)
  have z (e : ℝ) : ∫ x, mm (fun x => ch (e•x)*u x) p q i j x=A e+e*(B e+C e+e*E e) :=
    (((a' e).add ((((b' e).add (c' e)).add ((e' e).mul e)).mul e)).cg fun x => by simp only [mm,D,DD9]; ring).2
  exact (Continuous.tendsto' (by simp only [z]; fun_prop) 0 _ (by simp [ch])).mono_left nhdsWithin_le_nhds
lemma upper (H : Facts) {s u n a E} (d : ContDiff ℝ (⊤:ℕ∞) u) (A : (Sy s).Allowed u) (I : ∀ p q e j, j<21 → HI (mm u p q e j) (mat n p q e.val j)) (ha : 0<a) (P : 0< mat n 9 9 0 20) (L : up n a/mat n 9 9 0 20<E) : ∃ f, (Sy s).IsState f ∧ (Sy s).energy f≤ E+nuclearRepulsion nuclei := by
  let M (e : ℝ) p q i j := ∫ x, mm (fun x => ch (e•x)*u x) p q i j x
  have T p q i j (h : j<21) : Tendsto (fun e => M e p q i j) (𝓝[>] 0) (𝓝 (mat n p q i.val j)) := by
    rw [←(I p q i j h).2]; /-> ⊢ Tendsto (fun e => M e p q i j) (𝓝[>] 0) (𝓝 (∫ (x : X 3), mm u p q i j x)) -/ exact cutlim (d.of_le (by simp)) i j (fun p q => (I p q i j h).1) p q
  have T0 p q := T p q 0 20 (by omega)
  --> T0 : ∀ (p q : ℕ), Tendsto (fun e => M e p q 0 20) (𝓝[>] 0) (𝓝 (mat n p q (↑0) 20))
  have U : Tendsto (fun e => UU (M e) a) (𝓝[>] 0) (𝓝 (up n a)) := by
    simp only [up,UU,sum_range (n:=3)]
    exact ((tendsto_finset_sum _ fun i _ => tendsto_finset_sum _ fun j _ => tendsto_finset_sum _ fun k _ => (T0 _ _).const_mul _).add ((T0 _ _).const_mul _)).sub (tendsto_finset_sum _ fun i _ => tendsto_finset_sum _ fun j h => (T _ _ _ _ (by simp at h; omega)).const_mul _)
  obtain ⟨e,e0,p,l⟩ := ((evp fun _ h => h).and (((T0 9 9).eventually_const_lt P).and ((U.div (T0 9 9) P.ne').eventually_lt_const L))).exists
  --> e : ℝ;  e0 : 0 < e;  p : 0 < M e 9 9 0 20;  l : ((fun e => UU (M e) a) / fun e => M e 9 9 0 20) e < E
  let w (x : X 3) := ch (e•x)*u x
  have wd : ContDiff ℝ (⊤:ℕ∞) w := (ch_d.comp (contDiff_const_smul e)).mul d
  obtain ⟨c,hc⟩ : ∃ c : ℝ, c^2=(M e 9 9 0 20)⁻¹ := ⟨_,Real.sq_sqrt (inv_pos.2 p).le⟩
  have S p q i j : ∫ x, mm (fun x => c*w x) p q i j x=M e p q i j*c^2 := by
    refine Eq.trans ?_ (integral_mul_const (c^2) (mm w p q i j))
    --> ⊢ ∫ (x : X 3), mm (fun x => c * w x) p q i j x = ∫ (a : X 3), mm w p q i j a * c ^ 2
    congr 1; ext x
    --> x : X 3  ⊢ mm (fun x => c * w x) p q i j x = mm w p q i j x * c ^ 2
    simp only [mm,DD,fderiv_const_mul (wd.differentiable (by simp) x),ContinuousLinearMap.smul_apply,smul_eq_mul]; /-> ⊢ Real.exp (-tt j * ‖x i - cN‖ ^ 2) * ((c * (fderiv ℝ w x) (vv p) + (if p < 9 then 0 else 1) * (c * w x)) * (c * (fderiv ℝ w x) (vv q) + (if q < 9 then 0 else 1) * (c * w x))) = Real.exp (-tt j * ‖x i - cN‖ ^ 2) * (((fderiv ℝ w x) (vv p) + (if p < 9 then 0 else 1) * w x) * ((fderiv ℝ w x) (vv q) + (if q < 9 then 0 else 1) * w x)) * c ^ 2 -/ ring
  have st : (Sy s).IsState fun x => c*w x := ⟨contDiff_const.mul wd,((ch_g.s.comp_smul e0.ne').mul_right (f':=u)).mul_left,allow A c e,by
    --> ⊢ ∫ (x : Fin 3 → Space), (fun x => c * w x) x ^ 2 = 1
    have := S 9 9 0 20
    --> this : ∫ (x : X 3), mm (fun x => c * w x) 9 9 0 20 x = M e 9 9 0 20 * c ^ 2
    rw [hc,mul_inv_cancel₀ p.ne'] at this
    --> this : ∫ (x : X 3), mm (fun x => c * w x) 9 9 0 20 x = 1
    simpa [mm,DD9,H.2.2.1,sq] using this⟩
  refine ⟨_,st,(enup H st ha).trans (add_le_add (le_trans (le_of_eq ?_) l.le) le_rfl)⟩
  --> ⊢ UU (fun p q e j => ∫ (x : X 3), mm (fun x => c * w x) p q e j x) a = ((fun e => UU (M e) a) / fun e => M e 9 9 0 20) e
  rw [Pi.div_apply,div_eq_mul_inv,←hc]
  --> ⊢ UU (fun p q e j => ∫ (x : X 3), mm (fun x => c * w x) p q e j x) a = UU (M e) a * c ^ 2
  simp only [S,UU,←mul_assoc,←sum_mul]; ring
open Finset
lemma gi {a : ℝ} (h : 0<a) (n : ℕ) : Integrable fun y : ℝ => y^n*Real.exp (-a*y^2) := by
  simpa using integrable_rpow_mul_exp_neg_mul_sq h (s:=n) (by linarith [n.cast_nonneg (α:=ℝ)])
lemma gd (a y : ℝ) (n : ℕ) : HasDerivAt (fun y : ℝ => y^n*Real.exp (-a*y^2)) (n*(y^(n-1)*Real.exp (-a*y^2))-2*a*(y^(n+1)*Real.exp (-a*y^2))) y :=
  ((hasDerivAt_pow n y).fun_mul ((hasDerivAt_pow 2 y).const_mul (-a)).exp).congr_deriv (by simp; ring)
lemma gm {a : ℝ} (h : 0<a) (n : ℕ) : ∫ y : ℝ, y^n*Real.exp (-a*y^2)=mom n a := …  -- left out, as it's proved elsewhere
def ph (q d : ℕ) (y : ℝ) := (al d q*y^(q%2-d)+be d q*y^(q%2+1))*Real.exp (-ex (q/2)*y^2)
lemma ph0 (q y) : ph q 0 y=y^(q%2)*Real.exp (-ex (q/2)*y^2) := by simp [ph,al,be]
lemma phd (q y) : HasDerivAt (ph q 0) (ph q 1 y) y := by
  rw [funext (ph0 q)]; /-> ⊢ HasDerivAt (fun x => x ^ (q % 2) * Real.exp (-ex (q / 2) * x ^ 2)) (ph q 1 y) y -/ exact (gd _ y _).congr_deriv (by simp [ph,al,be]; /-> ⊢ ↑(q % 2) * (y ^ (q % 2 - 1) * Real.exp (-(ex (q / 2) * y ^ 2))) - 2 * ex (q / 2) * (y ^ (q % 2 + 1) * Real.exp (-(ex (q / 2) * y ^ 2))) = (↑(q % 2) * y ^ (q % 2 - 1) + -(2 * ex (q / 2) * y ^ (q % 2 + 1))) * Real.exp (-(ex (q / 2) * y ^ 2)) -/ ring)
def H1 (f : ℝ → ℝ) (a : ℝ) := Integrable f ∧ ∫ x, f x=a
lemma phi (p q d e j) (h : 0<ex (p/2)+ex (q/2)+tt j) : H1 (fun y => Real.exp (-tt j*y^2)*(ph p d y*ph q e y)) (one p q d e j) := by
  have A {f g a b} (h : H1 f a) (k : H1 g b) : H1 (fun x => f x+g x) (a+b) := ⟨h.1.add k.1,by rw [integral_add h.1 k.1,h.2,k.2]⟩
  have B (c : ℝ) n : H1 _ (c*mom n (ex (p/2)+ex (q/2)+tt j)) := ⟨(gi h n).const_mul c,by rw [integral_const_mul,gm h]⟩
  --> B : ∀ (c : ℝ) (n : ℕ), H1 (fun x => c * (x ^ n * Real.exp (-(ex (p / 2) + ex (q / 2) + tt j) * x ^ 2))) (c * mom n (ex (p / 2) + ex (q / 2) + tt j))
  have : H1 _ (one p q d e j) := A (A (A (B _ _) (B _ _)) (B _ _)) (B _ _)
  convert this using 2
  --> x✝ : ℝ  ⊢ (long)
  simp only [ph,neg_add,add_mul,Real.exp_add]; ring
lemma hprod {f : Fin 3 → Fin 3 → ℝ → ℝ} {a : Fin 3 → Fin 3 → ℝ} (h : ∀ i k, H1 (f i k) (a i k)) : HI (fun x : X 3 => ∏ i, ∏ k, f i k ((x i-cN) k)) (∏ i, ∏ k, a i k) := by
  have m := EuclideanSpace.volume_preserving_symm_measurableEquiv_toLp (Fin 3)
  --> m : MeasurePreserving (⇑(MeasurableEquiv.toLp 2 (Fin 3 → ℝ)).symm) volume volume
  let g i (r : Space) := ∏ k, f i k (r k)
  have A i : Integrable (g i) := m.integrable_comp_of_integrable (Integrable.fintype_prod fun k => (h i k).1)
  refine ⟨Integrable.fintype_prod fun i => (A i).comp_sub_right cN,(integral_fintype_prod_volume_eq_prod fun i r => g i (r-cN)).trans (prod_congr rfl fun i _ => ?_)⟩
  --> i : Fin 3;  x✝ : i ∈ univ  ⊢ ∫ (x : Space), g i (x - cN) = ∏ k, a i k
  rw [integral_sub_right_eq_self]
  --> ⊢ ∫ (x : Space), g i x = ∏ k, a i k
  exact (m.integral_comp' fun r => ∏ k, f i k (r k)).trans ((integral_fintype_prod_volume_eq_prod (f i)).trans (prod_congr rfl fun k _ => (h i k).2))
def tm (s t p : ℕ) (x : X 3) := ∏ i : Fin 3, ∏ k : Fin 3, ph (code s t i k) (if 3*i.val+k.val=p then 1 else 0) ((x i-cN) k)
def t0 (s t : ℕ) (x : X 3) := ∏ i : Fin 3, ∏ k : Fin 3, ph (code s t i k) 0 ((x i-cN) k)
def tr (s : ℕ) (x : X 3) := ∑ t∈range 384, cf s t*t0 s t x
lemma trd (s) : ContDiff ℝ (⊤:ℕ∞) (tr s) := ContDiff.sum fun t _ => contDiff_const.mul (contDiff_prod fun i _ => contDiff_prod fun k _ => by simp only [ph0,PiLp.sub_apply]; /-> ⊢ ContDiff ℝ ↑⊤ fun y => ((y i).ofLp k - cN.ofLp k) ^ (code s t ↑i ↑k % 2) * Real.exp (-ex (code s t ↑i ↑k / 2) * ((y i).ofLp k - cN.ofLp k) ^ 2) -/ fun_prop)
lemma trD (s p x) : DD (tr s) p x=∑ t∈range 384, cf s t*tm s t p x := by
  by_cases h : p<9
  --> h : p < 9
  · rw [DD,if_pos h,zero_mul,add_zero]
    --> ⊢ (fderiv ℝ (tr s) x) (vv p) = ∑ t ∈ range 384, cf s t * tm s t p x
    refine (ld ((trd s).of_le (by simp)) x _).unique (HasDerivAt.fun_sum fun t _ => .const_mul _ ?_)
    --> t : ℕ;  x✝ : t ∈ range 384  ⊢ HasDerivAt (fun t_1 => t0 s t (x + t_1 • vv p)) (tm s t p x) 0
    have a (i k : Fin 3) : HasDerivAt (fun z : ℝ => ph (code s t i k) 0 (((x+z•vv p) i-cN) k)) (ph (code s t i k) 1 ((x i-cN) k)*(1*vv p i k)) 0 :=
      (phd _ _).comp_of_eq 0 ((((hasDerivAt_id (0:ℝ)).mul_const (vv p i k)).const_add (x i k)).sub_const (cN k)) (by simp)
    have b i := ((a i 0).fun_mul (a i 1)).fun_mul (a i 2)
    simp only [t0,tm,Fin.prod_univ_three]
    refine (((b 0).fun_mul (b 1)).fun_mul (b 2)).congr_deriv ?_
    simp only [zero_smul,add_zero]
    clear a b; interval_cases p <;> simp [vv]
  --> h : ¬p < 9
  · have (i k : Fin 3) : ¬3*i.val+k.val=p := by omega
    simp only [DD,vv_z h,h,map_zero,zero_add,if_false,one_mul,tm,this,tr,t0]
lemma trI (H : Facts) {s} (hs : s<2) (p q e j) (hj : j<21) : HI (mm (tr s) p q e j) (mat s p q e.val j) := by
  simp only [mat,prod_range]
  --> ⊢ HI (mm (tr s) p q e j) (∑ x ∈ range 384, ∑ x_1 ∈ range 384, cf s x * cf s x_1 * ∏ i, ∏ i_1, one (code s x ↑i ↑i_1) (code s x_1 ↑i ↑i_1) (if 3 * ↑i + ↑i_1 = p then 1 else 0) (if 3 * ↑i + ↑i_1 = q then 1 else 0) (if ↑i = ↑e then j else 20))
  refine (HI.sum _ fun t ht => HI.sum _ fun u hu => (hprod fun i k => phi _ _ _ _ _ ?_).mul _).cg fun x => ?_
  --> t : ℕ;  ht : t ∈ range 384;  u : ℕ;  hu : u ∈ range 384;  i k : Fin 3
  --> ⊢ 0 < ex (code s t ↑i ↑k / 2) + ex (code s u ↑i ↑k / 2) + tt (if ↑i = ↑e then j else 20)
  · exact add_pos_of_pos_of_nonneg (add_pos (H.1 s hs t (mem_range.1 ht) i i.2 k k.2) (H.1 s hs u (mem_range.1 hu) i i.2 k k.2)) (H.2.1 _ (by split_ifs <;> omega)).1
  --> x : X 3
  --> ⊢ ∑ i ∈ range 384, ∑ i_1 ∈ range 384, cf s i * cf s i_1 * ∏ i_2, ∏ k, Real.exp (-tt (if ↑i_2 = ↑e then j else 20) * (x i_2 - cN).ofLp k ^ 2) * (ph (code s i ↑i_2 ↑k) (if 3 * ↑i_2 + ↑k = p then 1 else 0) ((x i_2 - cN).ofLp k) * ph (code s i_1 ↑i_2 ↑k) (if 3 * ↑i_2 + ↑k = q then 1 else 0) ((x i_2 - cN).ofLp k)) = mm (tr s) p q e j x
  have w : ∏ i : Fin 3, ∏ k, Real.exp (-tt (if i.val=e.val then j else 20)*(x i-cN) k^2)=Real.exp (-tt j*‖x e-cN‖^2) := by
    rw [Fintype.prod_eq_single e fun i h => by simp [Fin.val_inj,h,H.2.2.1]]
    --> ⊢ ∏ k, Real.exp (-tt (if ↑e = ↑e then j else 20) * (x e - cN).ofLp k ^ 2) = Real.exp (-tt j * ‖x e - cN‖ ^ 2)
    simp only [if_true,nsq,Fin.prod_univ_three,mul_add,Real.exp_add]
  rw [mm,trD,trD,sum_mul_sum]; simp only [mul_sum,prod_mul_distrib,w,tm]
  exact sum_congr rfl fun t _ => sum_congr rfl fun u _ => by ring
def rad (b : ℕ) (r : Space) := ∑ a∈range 4, co (b+a)*Real.exp (-ex (b+a)*‖r-cN‖^2)
def an (t : ℕ) (r : Space) := ∏ k : Fin 3, (r-cN) k^(if t=k.val then 1 else 0)
lemma s4 (n) (f : ℕ → ℝ) : ∑ t∈range (4*n), f t=∑ m∈range n, ∑ a : Fin 4, f (4*m+a) := by
  induction n with
  --> ⊢ ∑ t ∈ range (4 * 0), f t = ∑ m ∈ range 0, ∑ a, f (4 * m + ↑a)
  | zero => simp
  --> i : ∑ t ∈ range (4 * n), f t = ∑ m ∈ range n, ∑ a, f (4 * m + ↑a)
  --> ⊢ ∑ t ∈ range (4 * (n + 1)), f t = ∑ m ∈ range (n + 1), ∑ a, f (4 * m + ↑a)
  | succ n i => rw [Nat.mul_succ,sum_range_add,i,sum_range_succ _ n,sum_range (n:=4)]
lemma trf (s x) : tr s x=∑ m∈range 6, sg s m*(∏ i : Fin 3, an (ty s m i) (x i))*∏ i : Fin 3, rad (8*s+4*(ty s m i/3)) (x i) := by
  have a (t i : ℕ) (r : Space) : ∏ k : Fin 3, ph (code s t i k) 0 ((r-cN) k)=an (ty s (t/4/4/4) i) r*Real.exp (-ex (ei s t i)*‖r-cN‖^2) := by
    have u k : code s t i k/2=ei s t i := by unfold code; /-> ⊢ (2 * ei s t i + if ty s (t / 4 / 4 / 4) i = k then 1 else 0) / 2 = ei s t i -/ split_ifs <;> omega
    have v k : code s t i k%2=if ty s (t/4/4/4) i=k then 1 else 0 := by unfold code; /-> ⊢ (2 * ei s t i + if ty s (t / 4 / 4 / 4) i = k then 1 else 0) % 2 = if ty s (t / 4 / 4 / 4) i = k then 1 else 0 -/ split_ifs <;> omega
    simp only [ph0,u,v,prod_mul_distrib,an,←Real.exp_sum,Fin.sum_univ_three,nsq,mul_add]
  have u (m : ℕ) (a : Fin 4) : (4*m+a)/4=m ∧ (4*m+a)%4=a.val := by omega
  rw [tr,s4 96,s4 24,s4 6]
  --> ⊢ ∑ m ∈ range 6, ∑ a, ∑ a_1, ∑ a_2, cf s (4 * (4 * (4 * m + ↑a) + ↑a_1) + ↑a_2) * t0 s (4 * (4 * (4 * m + ↑a) + ↑a_1) + ↑a_2) x = …
  refine sum_congr rfl fun m _ => ?_
  --> m : ℕ;  x✝ : m ∈ range 6
  --> ⊢ ∑ a, ∑ a_1, ∑ a_2, cf s (4 * (4 * (4 * m + ↑a) + ↑a_1) + ↑a_2) * t0 s (4 * (4 * (4 * m + ↑a) + ↑a_1) + ↑a_2) x = (sg s m * ∏ i, an (ty s m ↑i) (x i)) * ∏ i, rad (8 * s + 4 * (ty s m ↑i / 3)) (x i)
  simp only [t0,a,cf,ei,u,prod_range,rad,sum_range]
  --> ⊢ ∑ x_1, ∑ x_2, ∑ x_3, (sg s m * ∏ i, co (8 * s + 4 * (ty s m ↑i / 3) + if ↑i = 0 then ↑x_3 else if ↑i = 1 then ↑x_2 else ↑x_1)) * ∏ x_4, an (ty s m ↑x_4) (x x_4) * Real.exp (-ex (8 * s + 4 * (ty s m ↑x_4 / 3) + if ↑x_4 = 0 then ↑x_3 else if ↑x_4 = 1 then ↑x_2 else ↑x_1) * ‖x x_4 - cN‖ ^ 2) = … * ∏ i, ∑ i_1, co (8 * s + 4 * (ty s m ↑i / 3) + ↑i_1) * Real.exp (-ex (8 * s + 4 * (ty s m ↑i / 3) + ↑i_1) * ‖x i - cN‖ ^ 2)
  simp only [Fin.prod_univ_three,Fin.val_zero,Fin.val_one,Fin.val_two,if_true,if_false,one_ne_zero,OfNat.ofNat_ne_zero,OfNat.ofNat_ne_one]
  simp only [Fin.sum_univ_four]; ring
set_option maxHeartbeats 2000000 in
lemma trA : (Sy 1).Allowed (tr 0) ∧ (Sy (-1)).Allowed (tr 1) := by
  have r b t r : rad b (rotateAboutZ t r)=rad b r := by
    have : ‖rotateAboutZ t r-cN‖^2=‖r-cN‖^2 := by
      rw [nsq,nsq]; simp [rotateAboutZ,cN]; linear_combination (r 0^2+r 1^2)*Real.sin_sq_add_cos_sq t
    simp only [rad,this]
  have f b (r : Space) : rad b !₂[r 0,-r 1,r 2]=rad b r := by simp [rad,nsq,cN]
  let w (a b : Space) := a 0*b 1-a 1*b 0
  have wr t a b : w (rotateAboutZ t a) (rotateAboutZ t b)=w a b := by
    simp [w,rotateAboutZ]; /-> ⊢ (Real.cos t * a.ofLp 0 - Real.sin t * a.ofLp 1) * (Real.sin t * b.ofLp 0 + Real.cos t * b.ofLp 1) - (Real.sin t * a.ofLp 0 + Real.cos t * a.ofLp 1) * (Real.cos t * b.ofLp 0 - Real.sin t * b.ofLp 1) = a.ofLp 0 * b.ofLp 1 - a.ofLp 1 * b.ofLp 0 -/ linear_combination (a 0*b 1-a 1*b 0)*Real.sin_sq_add_cos_sq t
  have z t a : rotateAboutZ t a 2=a 2 := rfl
  have A x : tr 0 x=((x 0 2-cN 2)*rad 0 (x 0)*rad 4 (x 1)-(x 1 2-cN 2)*rad 0 (x 1)*rad 4 (x 0))*rad 4 (x 2) := by
    simp [trf,sum_range_succ,Fin.prod_univ_three,sg,ty,an]; /-> ⊢ ((x 0).ofLp 2 - cN.ofLp 2) * (rad 0 (x 0) * rad 4 (x 1) * rad 4 (x 2)) + (cN.ofLp 2 - (x 1).ofLp 2) * (rad 4 (x 0) * rad 0 (x 1) * rad 4 (x 2)) = … -/ ring
  have B x : tr 1 x=2*w (x 0) (x 1)*rad 8 (x 0)*rad 8 (x 1)*rad 12 (x 2)-w (x 1) (x 2)*rad 8 (x 1)*rad 8 (x 2)*rad 12 (x 0)-w (x 2) (x 0)*rad 8 (x 2)*rad 8 (x 0)*rad 12 (x 1) := by
    simp [trf,sum_range_succ,Fin.prod_univ_three,sg,ty,an,w,cN]; ring
  constructor
  --> ⊢ (Sy 1).Allowed (tr 0)
  all_goals
    refine ⟨fun i j n m x => ?_,fun j n x => ?_,fun t x => ?_,fun x => ?_⟩
    · obtain ⟨rfl,rfl⟩|⟨rfl,rfl⟩ : i=0 ∧ j=1 ∨ i=1 ∧ j=0 := by omega
      all_goals simp [A,B,w,Equiv.swap_apply_def]; ring
    · obtain rfl : j=2 := by omega
      rw [sum_filter,Fin.sum_univ_three]; simp [A,B,w,Equiv.swap_apply_def]; ring
    · simp [A,B,r,wr,z]; ring
    · simp [A,B,f,w] <;> ring
lemma fin {s L U} (l : ∀ f, (Sy s).IsState f → L≤ (Sy s).energy f) (u : ∃ f, (Sy s).IsState f ∧ (Sy s).energy f≤ U) : L≤ (Sy s).groundEnergy ∧ (Sy s).groundEnergy≤ U := by
  obtain ⟨f,a,b⟩ := u
  --> f : (Fin 3 → Space) → ℝ;  a : (Sy s).IsState f;  b : (Sy s).energy f ≤ U
  have : ∀ y∈(Sy s).energy '' {f | (Sy s).IsState f}, L≤ y := by rintro _ ⟨f,h,rfl⟩; /-> a : (Sy s).IsState f✝;  b : (Sy s).energy f✝ ≤ U;  h : f ∈ {f | (Sy s).IsState f}  ⊢ L ≤ (Sy s).energy f -/ exact l f h
  exact ⟨le_csInf ⟨_,f,a,rfl⟩ this,(csInf_le ⟨L,this⟩ ⟨f,a,rfl⟩).trans b⟩
theorem main : Facts → Claim (-6.5486) ∧ ¬Claim (42.5121) := by
  intro H
  --> H : Facts
  have ⟨_,_,_,_,_,c0,c1,p,u0,u1,_⟩ := H
  --> left✝⁴ : ∀ s < 2, ∀ t < 384, ∀ i < 3, ∀ k < 3, 0 < ex (code s t i k / 2)
  --> left✝³ : ∀ j < 21, 0 ≤ tt j ∧ 0 ≤ ww j;  left✝² : tt 20 = 0;  left✝¹ : pot 10 ≤ ww 20
  --> left✝ : ∀ i < 100000, pot (gr i) - ww 20 ≤ 7 / gr (i + 1) + 1 / (gr (i + 1) + 1.4)
  --> c0 : ∀ i < 100000, loss 0.3045 0.6249 (gr i) (gr (i + 1)) (cb (gr (i + 1))) - 4 * scr 2.3674 (gr (i + 1)) ≤ 47.4550
  --> c1 : ∀ i < 100000, loss 879e-4 0.3219 (gr i) (gr (i + 1)) (cb (gr (i + 1))) - 4 * scr 0 (gr (i + 1)) ≤ 51.8065
  --> p : 0 < mat 0 9 9 0 20 ∧ 0 < mat 1 9 9 0 20;  u0 : up 0 3.786 / mat 0 9 9 0 20 ≤ -44.3073
  --> u1 : up 1 3.01 / mat 1 9 9 0 20 ≤ -28.6715;  right✝ : True
  have e : (0:ℝ)<0.001 := by norm_num
  have a := fin (fun f => low0 ⟨by norm_num,by norm_num,by norm_num,by norm_num,c0⟩) (upper H (trd 0) trA.1 (trI H (by omega)) (by norm_num) p.1 (lt_add_of_le_of_pos u0 e))
  --> a : -1.5 * 47.4550 + nuclearRepulsion nuclei ≤ (Sy 1).groundEnergy ∧ (Sy 1).groundEnergy ≤ -44.3073 + 1e-3 + nuclearRepulsion nuclei
  have b := fin (fun f => low1 ⟨by norm_num,by norm_num,by norm_num,by norm_num,c1⟩) (upper H (trd 1) trA.2 (trI H (by omega)) (by norm_num) p.2 (lt_add_of_le_of_pos u1 e))
  --> b : -0.75 * (51.8065 + 16) + nuclearRepulsion nuclei ≤ (Sy (-1)).groundEnergy ∧ (Sy (-1)).groundEnergy ≤ -28.6715 + 1e-3 + nuclearRepulsion nuclei
  have q : quantity=(Sy (-1)).groundEnergy-(Sy 1).groundEnergy := rfl
  simp only [Claim,q,not_le]; /-> ⊢ -6.5486 ≤ (Sy (-1)).groundEnergy - (Sy 1).groundEnergy ∧ (Sy (-1)).groundEnergy - (Sy 1).groundEnergy < 42.5121 -/ constructor <;> linarith [a.1,a.2,b.1,b.2]
```
